# Energy of BH₃³⁺ in a planar arrangement: bounds proved in Lean

## Problem

I want rigorous lower and upper bounds on the ground-state energy of BH₃³⁺ in a planar arrangement, in hartree. It has 5 electrons, whose total spin is free. The Hamiltonian is the nonrelativistic Coulomb one, with fixed point nuclei, and the energy includes their repulsion. The Lean file below gives their positions in bohr.

## Result

The exact value is between -50.0082 and -15.4570. The bounds differ by 69% of the size of the lower one.

## The claim in Lean 4

```lean
import Mathlib

open MeasureTheory

abbrev Space := EuclideanSpace ℝ (Fin 3)

/-- `N` quantum particles: their masses, their potential energy, and a condition on their wave function. -/
structure Particles (N : ℕ) where
  mass : Fin N → ℝ
  potential : (Fin N → Space) → ℝ
  Allowed : ((Fin N → Space) → ℝ) → Prop

def Particles.IsState {N : ℕ} (S : Particles N) (ψ : (Fin N → Space) → ℝ) : Prop :=
  ContDiff ℝ (⊤ : ℕ∞) ψ ∧ HasCompactSupport ψ ∧ S.Allowed ψ ∧ ∫ x, ψ x ^ 2 = 1

noncomputable def kinetic {N : ℕ} (mass : Fin N → ℝ) (ψ : (Fin N → Space) → ℝ)
    (x : Fin N → Space) : ℝ :=
  ∑ i, ∑ k, fderiv ℝ ψ x (Pi.single i (EuclideanSpace.single k 1)) ^ 2 / (2 * mass i)

noncomputable def Particles.energy {N : ℕ} (S : Particles N) (ψ : (Fin N → Space) → ℝ) : ℝ :=
  ∫ x, (kinetic S.mass ψ x + S.potential x * ψ x ^ 2)

noncomputable def Particles.groundEnergy {N : ℕ} (S : Particles N) : ℝ :=
  sInf (S.energy '' {ψ | S.IsState ψ})

/-- The Pauli principle for electrons, of which the first `up` have spin up and the rest spin down. -/
def Pauli {N : ℕ} (up : ℕ) (ψ : (Fin N → Space) → ℝ) : Prop :=
  ∀ i j : Fin N, i ≠ j → (i.val < up ↔ j.val < up) → ∀ x, ψ (x ∘ Equiv.swap i j) = -ψ x

/-- The Coulomb energy of electrons at `x`, among nuclei given as (charge, position). -/
noncomputable def coulomb {N : ℕ} (nuclei : List (ℝ × Space)) (x : Fin N → Space) : ℝ :=
  ∑ i, ((∑ j ∈ Finset.Iio i, 1 / ‖x i - x j‖) - (nuclei.map fun n => n.1 / ‖x i - n.2‖).sum)

/-- The Coulomb repulsion of the nuclei, with each pair counted once. -/
noncomputable def nuclearRepulsion : List (ℝ × Space) → ℝ
  | [] => 0
  | n :: rest => (rest.map fun m => n.1 * m.1 / ‖n.2 - m.2‖).sum + nuclearRepulsion rest

/-- `N` electrons, `up` of them with spin up, among fixed nuclei. -/
noncomputable def molecule (N up : ℕ) (nuclei : List (ℝ × Space)) : Particles N where
  mass _ := 1
  potential x := coulomb nuclei x + nuclearRepulsion nuclei
  Allowed := Pauli up

/-- The same particles, with a further condition on their wave function. -/
def Particles.restrict {N : ℕ} (S : Particles N) (P : ((Fin N → Space) → ℝ) → Prop) : Particles N :=
  { S with Allowed := fun ψ => S.Allowed ψ ∧ P ψ }

/-- The same particles, with `V` added to their potential energy. -/
def Particles.perturb {N : ℕ} (S : Particles N) (V : (Fin N → Space) → ℝ) : Particles N :=
  { S with potential := fun x => S.potential x + V x }

/-- The energy levels, by the min-max principle. They are counted from 0, with multiplicity. -/
noncomputable def Particles.level {N : ℕ} (S : Particles N) (k : ℕ) : ℝ :=
  sInf {E | ∃ ψ : Fin (k + 1) → (Fin N → Space) → ℝ, ∀ c : Fin (k + 1) → ℝ, ∑ a, c a ^ 2 = 1 →
    S.IsState (∑ a, c a • ψ a) ∧ S.energy (∑ a, c a • ψ a) ≤ E}

noncomputable def mean {N : ℕ} (f ψ : (Fin N → Space) → ℝ) : ℝ :=
  ∫ x, f x * ψ x ^ 2

/-- The value of `A` in the ground state, or its least value if there are several: the lower limit of
`A ψ` as the energy of `ψ` tends to the lowest. -/
noncomputable def Particles.groundValue {N : ℕ} (S : Particles N) (A : ((Fin N → Space) → ℝ) → ℝ) : ℝ :=
  sSup {a | ∃ ε > 0, ∀ ψ, S.IsState ψ → S.energy ψ ≤ S.groundEnergy + ε → a ≤ A ψ}

noncomputable def nuclei : List (ℝ × Space) :=
  [(5, !₂[0.286, 0.973, 0]), (1, !₂[-1.444, 0.214, 0]), (1, !₂[-0.65, -1.747, 0]),
   (1, !₂[0.665, -3.333, 0])]

noncomputable def quantity : ℝ :=
  (molecule 5 3 nuclei).groundEnergy

def Claim (bound : ℝ) : Prop :=
  bound ≤ quantity
```

No numerical facts are assumed, so `Facts` below is just `True`.

## Proof

Comments that start with `-->` or `/->` are Lean's own output: what is new in the first goal and its hypotheses before the next tactic, apart from very long entries. In them, … is a subterm that hasn't changed since that goal or hypothesis was last shown.

```lean
noncomputable section
open Filter Topology
abbrev X := Fin 5 → Space
abbrev ee (k:Fin 3):Space := EuclideanSpace.single k 1
def K (F:X→ℝ) (i:Fin 5) (x:X):ℝ := ∑ k, fderiv ℝ F x (Pi.single i (ee k))^2
structure T {E:Type} [NormedAddCommGroup E] [NormedSpace ℝ E] (F:E→ℝ):Prop where
 s : ContDiff ℝ (⊤:ℕ∞) F
 c : HasCompactSupport F
section
variable {E:Type} [NormedAddCommGroup E] [NormedSpace ℝ E] {F:E→ℝ}
lemma T.d (h:T F):Differentiable ℝ F := h.s.differentiable (by simp)
lemma T.dc (h:T F) (v:E):Continuous fun x=>fderiv ℝ F x v := (h.s.continuous_fderiv (by simp)).clm_apply continuous_const
lemma line {x v:E} {d:ℝ} (h:DifferentiableAt ℝ F x) (g:HasDerivAt (fun t:ℝ=>F (x+t•v)) d 0):fderiv ℝ F x v=d :=
 HasDerivAt.unique (h.hasFDerivAt.hasLineDerivAt v) g
variable [MeasureSpace E] [BorelSpace E] [IsFiniteMeasureOnCompacts (volume:Measure E)]
lemma T.i (h:T F) {g:E→ℝ} (c:Continuous g):Integrable fun x=>g x*F x^2 := by
 simp only [sq]
 --> ⊢ Integrable (fun x => g x * (F x * F x)) volume
 exact (c.mul (h.d.continuous.mul h.d.continuous)).integrable_of_hasCompactSupport h.c.mul_left.mul_left
lemma T.n (h:T F):Integrable fun x=>F x^2 := by simpa using h.i (continuous_const (y:=1))
lemma T.k (h:T F) (v:E):Integrable fun x=>fderiv ℝ F x v^2 := by
 simp only [sq]
 --> ⊢ Integrable (fun x => (fderiv ℝ F x) v * (fderiv ℝ F x) v) volume
 exact ((h.dc v).mul (h.dc v)).integrable_of_hasCompactSupport (h.c.fderiv_apply ℝ v).mul_left
end
def P (f:X→ℝ):Prop := Integrable f ∧ 0≤∫ x,f x
lemma P.add {f g} (a:P f) (b:P g):P fun x=>f x+g x := ⟨a.1.add b.1,by rw [integral_add a.1 b.1];exact add_nonneg a.2 b.2⟩
lemma P.mul {f} (a:P f) (c:ℝ) (h:0≤c:=by norm_num):P fun x=>c*f x := ⟨a.1.const_mul c,by rw [integral_const_mul];/-> ⊢ 0 ≤ c * ∫ (a : X), f a -/ exact mul_nonneg h a.2⟩
lemma P.sum {ι:Type} (s:Finset ι) {f:ι→X→ℝ} (h:∀i,P (f i)):P fun x=>∑i∈s,f i x := …  -- left out, as it's much like another proof
lemma P.le {f g} (a:P f) (b:Integrable g) (h:∀ᵐ x,f x≤g x):P g := ⟨b,a.2.trans (integral_mono_ae a.1 b h)⟩
variable {F:X→ℝ}
lemma T.ki (h:T F) (i):Integrable (K F i) := integrable_finset_sum _ fun _ _=>h.k _
lemma barta (h:T F) {G:X→ℝ} (g:ContDiff ℝ (⊤:ℕ∞) G) (v:X):P fun x=>fderiv ℝ F x v^2-(fderiv ℝ G x v-G x^2)*F x^2 := by
 have t:T (G*(F*F)) := ⟨g.mul (h.s.mul h.s),h.c.mul_left.mul_left⟩
 have i:Integrable fun x=>fderiv ℝ (G*(F*F)) x v := (t.dc v).integrable_of_hasCompactSupport (t.c.fderiv_apply ℝ v)
 have z:=integral_mul_fderiv_eq_neg_fderiv_mul_of_integrable (μ:=volume) (f:=fun _:X=>(1:ℝ)) (g:=G*(F*F)) (v:=v) (by simp) (by simpa using i) (by simp only [one_mul];exact t.d.continuous.integrable_of_hasCompactSupport t.c) (by intros;fun_prop) (fun x _=>t.d x)
 --> z : ∫ (x : X), 1 * (fderiv ℝ (G * (F * F)) x) v = -∫ (x : X), (fderiv ℝ (fun x => 1) x) v * (G * (F * F)) x
 have p:P fun x=> -fderiv ℝ (G*(F*F)) x v := ⟨i.neg,by simp at z;/-> z : ∫ (x : X), (fderiv ℝ (G * (F * F)) x) v = 0  ⊢ 0 ≤ ∫ (x : X), (fun x => -(fderiv ℝ (G * (F * F)) x) v) x -/ simp [integral_neg,z]⟩
 refine p.le ((h.k v).sub (h.i (((g.continuous_fderiv (by simp)).clm_apply continuous_const).sub (g.continuous.pow 2)))) (.of_forall fun x=>?_)
 --> x : X
 --> ⊢ -(fderiv ℝ (G * (F * F)) x) v ≤ (fderiv ℝ F x) v ^ 2 - ((fderiv ℝ G x) v - G x ^ 2) * F x ^ 2
 rw [fderiv_mul (g.differentiable (by simp) x) ((h.d x).mul (h.d x)),fderiv_mul (h.d x) (h.d x)]
 --> ⊢ -(G x • (F x • fderiv ℝ F x + F x • fderiv ℝ F x) + (F * F) x • fderiv ℝ G x) v ≤ …
 simp
 --> ⊢ -(G x * (F x * (fderiv ℝ F x) v)) ≤ F x * F x * (fderiv ℝ G x) v + ((fderiv ℝ F x) v ^ 2 - …) + G x * (F x * (fderiv ℝ F x) v)
 nlinarith [sq_nonneg (fderiv ℝ F x v+G x*F x)]
def S (e:ℝ) (y:Space):ℝ := √(‖y‖^2+e)
lemma Sp {e} (h:0<e) (y):0<S e y := by unfold S;positivity
lemma Sq {e} (h:0<e) (y):S e y^2=‖y‖^2+e := Real.sq_sqrt (by positivity)
lemma Sl {e} (h:0<e) (y):‖y‖≤S e y := Real.le_sqrt_of_sq_le (by linarith)
lemma Ss {e} (h:0<e):ContDiff ℝ (⊤:ℕ∞) (S e) := ((contDiff_norm_sq ℝ).add contDiff_const).sqrt fun x=>by positivity
lemma St (y):Tendsto (fun e=>S e y) (𝓝[>] 0) (𝓝 ‖y‖) :=
 (Continuous.tendsto' (by unfold S;fun_prop) 0 _ (by simp [S])).mono_left nhdsWithin_le_nhds
lemma Sd {e} (h:0<e) (y:Space) (k):HasDerivAt (fun t:ℝ=>S e (y+t•ee k)) (y k/S e y) 0 := by
 refine (((((hasDerivAt_id' (0:ℝ)).smul_const (ee k)).const_add y).norm_sq.add_const e).sqrt (by positivity)).congr_deriv ?_
 simp [S,EuclideanSpace.inner_single_right];ring
lemma ns (y:Space):‖y‖^2=y 0^2+y 1^2+y 2^2 := by simp [EuclideanSpace.norm_sq_eq,Fin.sum_univ_three]
structure Rad (p d:ℝ→ℝ):Prop where
 s:∀s>0,ContDiffAt ℝ (⊤:ℕ∞) p s
 d':∀s>0,HasDerivAt p (-d s) s
 n:∀s>0,0≤p s ∧ 0≤d s
def Fld (a b:Space→ℝ):Prop := ∃(G:Space→Space) (D:Space→Fin 3→ℝ),ContDiff ℝ (⊤:ℕ∞) G ∧ (∀y k,HasDerivAt (fun t:ℝ=>G (y+t•ee k) k) (D y k) 0) ∧ (∀y,‖G y‖≤a y) ∧ ∀y,b y≤∑k,D y k
lemma Fld.add {a b c d} (h:Fld a b) (g:Fld c d):Fld (fun y=>a y+c y) (fun y=>b y+d y) := by
 obtain ⟨G,D,h1,h2,h3,h4⟩:=h
 --> G : Space → Space;  D : Space → Fin 3 → ℝ;  h1 : ContDiff ℝ (↑⊤) G
 --> h2 : ∀ (y : Space) (k : Fin 3), HasDerivAt (fun t => (G (y + t • ee k)).ofLp k) (D y k) 0
 --> h3 : ∀ (y : Space), ‖G y‖ ≤ a y;  h4 : ∀ (y : Space), b y ≤ ∑ k, D y k
 obtain ⟨H,E,g1,g2,g3,g4⟩:=g
 --> H : Space → Space;  E : Space → Fin 3 → ℝ;  g1 : ContDiff ℝ (↑⊤) H
 --> g2 : ∀ (y : Space) (k : Fin 3), HasDerivAt (fun t => (H (y + t • ee k)).ofLp k) (E y k) 0
 --> g3 : ∀ (y : Space), ‖H y‖ ≤ c y;  g4 : ∀ (y : Space), d y ≤ ∑ k, E y k
 exact ⟨G+H,fun y k=>D y k+E y k,h1.add g1,fun y k=>(h2 y k).add (g2 y k),fun y=>norm_add_le_of_le (h3 y) (g3 y),fun y=>by rw [Finset.sum_add_distrib];/-> y : Space  ⊢ (fun y => b y + d y) y ≤ ∑ x, D y x + ∑ x, E y x -/ exact add_le_add (h4 y) (g4 y)⟩
lemma Fld.sh {a b} (h:Fld a b) (c:Space):Fld (fun y=>a (y-c)) (fun y=>b (y-c)) := by
 obtain ⟨G,D,h1,h2,h3,h4⟩:=h
 --> G : Space → Space;  D : Space → Fin 3 → ℝ;  h1 : ContDiff ℝ (↑⊤) G
 --> h2 : ∀ (y : Space) (k : Fin 3), HasDerivAt (fun t => (G (y + t • ee k)).ofLp k) (D y k) 0
 --> h3 : ∀ (y : Space), ‖G y‖ ≤ a y;  h4 : ∀ (y : Space), b y ≤ ∑ k, D y k
 exact ⟨fun y=>G (y-c),fun y=>D (y-c),by fun_prop,fun y k=>by simpa only [add_sub_right_comm] using h2 (y-c) k,fun y=>h3 _,fun y=>h4 _⟩
lemma Rad.f {p d e} (r:Rad p d) (h:0<e):Fld (fun y=>p (S e y)) (fun y=>2*p (S e y)/S e y-d (S e y)) := by
 refine ⟨fun y=>(p (S e y)/S e y)•y,fun y k=>p (S e y)/S e y-(d (S e y)+p (S e y)/S e y)*(y k^2/S e y^2),?_,fun y k=>?_,fun y=>?_,fun y=>?_⟩
 --> ⊢ ContDiff ℝ ↑⊤ fun y => (p (S e y) / S e y) • y
 · have a:ContDiff ℝ (⊤:ℕ∞) fun y=>p (S e y) := contDiff_iff_contDiffAt.2 fun y=>(r.s _ (Sp h y)).comp y (Ss h).contDiffAt
   exact (a.div (Ss h) fun y=>(Sp h y).ne').smul contDiff_id
 --> y : Space;  k : Fin 3
 --> ⊢ HasDerivAt (fun t => ((fun y => (p (S e y) / S e y) • y) (y + t • ee k)).ofLp k) ((fun y k => p (S e y) / S e y - (d (S e y) + p (S e y) / S e y) * (y.ofLp k ^ 2 / S e y ^ 2)) y k) 0
 all_goals have s:=Sp h y;obtain ⟨a,b⟩:=r.n _ s
 --> s : 0 < S e y;  a : 0 ≤ p (S e y);  b : 0 ≤ d (S e y)
 · refine ((((r.d' _ s).comp_of_eq 0 (Sd h y k) (by simp)).div (Sd h y k) (Sp h _).ne').mul (((hasDerivAt_id' (0:ℝ)).mul_const (ee k k)).const_add (y k))).congr_deriv ?_
   --> ⊢ (-d (S e y) * (y.ofLp k / S e y) * S e (y + 0 • ee k) - (p ∘ fun t => S e (y + t • ee k)) 0 * (y.ofLp k / S e y)) / S e (y + 0 • ee k) ^ 2 * (y.ofLp k + 0 * (ee k).ofLp k) + ((p ∘ fun t => S e (y + t • ee k)) / fun t => S e (y + t • ee k)) 0 * (1 * (ee k).ofLp k) = … y k
   simp;field_simp;/-> ⊢ y.ofLp k ^ 2 * (-(d (S e y) * S e y) - p (S e y)) + S e y ^ 2 * p (S e y) = S e y ^ 2 * p (S e y) - y.ofLp k ^ 2 * (d (S e y) * S e y + p (S e y)) -/ ring
 --> s : 0 < S e y;  a : 0 ≤ p (S e y);  b : 0 ≤ d (S e y)
 --> ⊢ ‖(fun y => (p (S e y) / S e y) • y) y‖ ≤ (fun y => p (S e y)) y
 · dsimp only
   --> ⊢ ‖(p (S e y) / S e y) • y‖ ≤ p (S e y)
   rw [norm_smul,Real.norm_of_nonneg (by positivity),div_mul_eq_mul_div,div_le_iff₀ s]
   --> ⊢ p (S e y) * ‖y‖ ≤ p (S e y) * S e y
   gcongr;/-> ⊢ ‖y‖ ≤ S e y -/ exact Sl h y
 --> s : 0 < S e y;  a : 0 ≤ p (S e y);  b : 0 ≤ d (S e y)
 --> ⊢ (fun y => 2 * p (S e y) / S e y - d (S e y)) y ≤ ∑ k, … y k
 · have u:‖y‖^2/S e y^2≤1 := by rw [div_le_one (by positivity),Sq h];/-> ⊢ ‖y‖ ^ 2 ≤ ‖y‖ ^ 2 + e -/ linarith
   have v:=mul_le_mul_of_nonneg_left u (show 0≤d (S e y)+p (S e y)/S e y by positivity)
   --> v : (d (S e y) + p (S e y) / S e y) * (‖y‖ ^ 2 / S e y ^ 2) ≤ (d (S e y) + p (S e y) / S e y) * 1
   rw [ns] at v
   --> v : (d (S e y) + p (S e y) / S e y) * ((y.ofLp 0 ^ 2 + y.ofLp 1 ^ 2 + y.ofLp 2 ^ 2) / S e y ^ 2) ≤ (d (S e y) + p (S e y) / S e y) * 1
   simp only [Fin.sum_univ_three];/-> ⊢ 2 * p (S e y) / S e y - d (S e y) ≤ p (S e y) / S e y - (d (S e y) + p (S e y) / S e y) * (y.ofLp 0 ^ 2 / S e y ^ 2) + (p (S e y) / S e y - (d (S e y) + p (S e y) / S e y) * (y.ofLp 1 ^ 2 / S e y ^ 2)) + (p (S e y) / S e y - (d (S e y) + p (S e y) / S e y) * (y.ofLp 2 ^ 2 / S e y ^ 2)) -/ linear_combination v
lemma Fld.p {a b} (f:Fld a b) (h:T F) (i) (L:X→Space) (l:ContDiff ℝ (⊤:ℕ∞) L) (m:∀x (t:ℝ) (v:Space),L (x+t•(Pi.single i v:X))=L x+t•v) {W:X→ℝ} (w:Continuous W) (u:∀x,W x≤b (L x)-a (L x)^2):P fun x=>K F i x-W x*F x^2 := by
 obtain ⟨G,D,h1,h2,h3,h4⟩:=f
 --> G : Space → Space;  D : Space → Fin 3 → ℝ;  h1 : ContDiff ℝ (↑⊤) G
 --> h2 : ∀ (y : Space) (k : Fin 3), HasDerivAt (fun t => (G (y + t • ee k)).ofLp k) (D y k) 0
 --> h3 : ∀ (y : Space), ‖G y‖ ≤ a y;  h4 : ∀ (y : Space), b y ≤ ∑ k, D y k
 have s (k):ContDiff ℝ (⊤:ℕ∞) fun x=>G (L x) k := contDiff_euclidean.1 (h1.comp l) k
 refine (P.sum .univ fun k=>barta h (s k) (Pi.single i (ee k))).le ((h.ki i).sub (h.i w)) (.of_forall fun x=>?_)
 --> x : X
 --> ⊢ ∑ i_1, ((fderiv ℝ F x) (Pi.single i (ee i_1)) ^ 2 - ((fderiv ℝ (fun x => (G (L x)).ofLp i_1) x) (Pi.single i (ee i_1)) - (G (L x)).ofLp i_1 ^ 2) * F x ^ 2) ≤ K F i x - W x * F x ^ 2
 have d (k):fderiv ℝ (fun x=>G (L x) k) x (Pi.single i (ee k))=D (L x) k := line ((s k).differentiable (by simp) x) (by simpa only [m] using h2 (L x) k)
 have v:=pow_le_pow_left₀ (norm_nonneg _) (h3 (L x)) 2
 --> v : ‖G (L x)‖ ^ 2 ≤ a (L x) ^ 2
 have z:=h4 (L x)
 --> z : b (L x) ≤ ∑ k, D (L x) k
 simp only [d,K,ns,Fin.sum_univ_three] at v z ⊢
 --> v : (G (L x)).ofLp 0 ^ 2 + (G (L x)).ofLp 1 ^ 2 + (G (L x)).ofLp 2 ^ 2 ≤ a (L x) ^ 2
 --> z : b (L x) ≤ D (L x) 0 + D (L x) 1 + D (L x) 2
 --> ⊢ (fderiv ℝ F x) (Pi.single i (ee 0)) ^ 2 - (D (L x) 0 - (G (L x)).ofLp 0 ^ 2) * F x ^ 2 + ((fderiv ℝ F x) (Pi.single i (ee 1)) ^ 2 - (D (L x) 1 - (G (L x)).ofLp 1 ^ 2) * F x ^ 2) + ((fderiv ℝ F x) (Pi.single i (ee 2)) ^ 2 - (D (L x) 2 - (G (L x)).ofLp 2 ^ 2) * F x ^ 2) ≤ (fderiv ℝ F x) (Pi.single i (ee 0)) ^ 2 + (fderiv ℝ F x) (Pi.single i (ee 1)) ^ 2 + (fderiv ℝ F x) (Pi.single i (ee 2)) ^ 2 - W x * F x ^ 2
 linear_combination F x^2*(v+z+u x)
lemma fat {f:ℝ→X→ℝ} {g k:X→ℝ} (i:Integrable k) (m:Measurable g) (p:∀e>0,P fun x=>k x-f e x) (n:∀e>0,∀x,0≤f e x) (t:∀ᵐ x,Tendsto (f · x) (𝓝[>] 0) (𝓝 (g x))):P fun x=>k x-g x := by
 have a (e) (h:0<e):Integrable (f e) := (i.sub (p e h).1).congr (.of_forall fun x=>by simp)
 have b (e) (h:0<e):∫x,f e x≤∫x,k x := by have:=(p e h).2;rw [integral_sub i (a e h)] at this;/-> this : 0 ≤ (∫ (a : X), k a) - ∫ (a : X), f e a -/ linarith
 obtain ⟨u,-,up,ut⟩:=exists_seq_strictAnti_tendsto_nhdsWithin (0:ℝ)
 --> u : ℕ → ℝ;  up : ∀ (n : ℕ), 0 < u n;  ut : Tendsto u atTop (𝓝[>] 0)
 have gn:0≤ᵐ[volume] g := t.mono fun x h=>ge_of_tendsto' (h.comp ut) fun j=>n _ (up j) x
 have l:∫⁻x,ENNReal.ofReal (g x)≤ENNReal.ofReal (∫x,k x) := by
  refine le_trans (le_of_eq (lintegral_congr_ae (t.mono fun x h=>(ENNReal.tendsto_ofReal (h.comp ut)).liminf_eq.symm))) ((lintegral_liminf_le' fun j=>(a _ (up j)).aemeasurable.ennreal_ofReal).trans ?_)
  --> ⊢ liminf (fun i => ∫⁻ (a : X), ENNReal.ofReal (f (u i) a)) atTop ≤ ENNReal.ofReal (∫ (x : X), k x)
  refine liminf_le_of_frequently_le' (.of_forall fun j=>?_)
  --> j : ℕ  ⊢ ∫⁻ (a : X), ENNReal.ofReal (f (u j) a) ≤ ENNReal.ofReal (∫ (x : X), k x)
  rw [←ofReal_integral_eq_lintegral_ofReal (a _ (up j)) (.of_forall (n _ (up j)))]
  --> ⊢ ENNReal.ofReal (∫ (x : X), f (u j) x) ≤ ENNReal.ofReal (∫ (x : X), k x)
  exact ENNReal.ofReal_le_ofReal (b _ (up j))
 have j:Integrable g := ⟨m.aestronglyMeasurable,(hasFiniteIntegral_iff_ofReal gn).2 (l.trans_lt (by simp))⟩
 rw [←ofReal_integral_eq_lintegral_ofReal j gn,ENNReal.ofReal_le_ofReal_iff ((integral_nonneg (n 1 one_pos)).trans (b 1 one_pos))] at l
 --> l : ∫ (x : X), g x ≤ ∫ (x : X), k x
 exact ⟨i.sub j,by rw [integral_sub i j];/-> ⊢ 0 ≤ (∫ (a : X), k a) - ∫ (a : X), g a -/ linarith⟩
lemma aeL (L:X→ₗ[ℝ]Space) (h:Function.Surjective L) (c):∀ᵐ x,L x≠c := …  -- left out, as it's much like another proof
lemma ae1 (i) (c):∀ᵐ x:X,x i-c≠0 := (aeL (.proj i) (fun y=>⟨fun _=>y,rfl⟩) c).mono fun _ h=>sub_ne_zero.2 h
lemma ae2 {i j} (h:j≠i):∀ᵐ x:X,x i-x j≠0 := aeL ((LinearMap.proj i:X→ₗ[ℝ]Space)-LinearMap.proj j) (fun y=>⟨Pi.single i y,by simp [h]⟩) 0
lemma Sc {e} (h:0<e) (a:ℝ) {L:X→Space} (l:Continuous L):Continuous fun x=>a/S e (L x) := continuous_const.div ((Ss h).continuous.comp l) fun _=>(Sp h _).ne'
lemma Si (a:ℝ) {y:Space} (h:y≠0):Tendsto (fun e=>a/S e y) (𝓝[>] 0) (𝓝 (a/‖y‖)) := tendsto_const_nhds.div (St y) (by simpa)
lemma hyd (h:T F) (i) (L:X→Space) (l:ContDiff ℝ (⊤:ℕ∞) L) (m:∀x (t:ℝ) (v:Space),L (x+t•(Pi.single i v:X))=L x+t•v) (z:∀ᵐ x,L x≠0) (a:ℝ) (ha:0<a):P fun x=>K F i x+a^2*F x^2-2*a/‖L x‖*F x^2 := by
 have c:=h.d.continuous
 --> c : Continuous F
 have lc:=l.continuous
 --> lc : Continuous L
 refine fat (f:=fun e x=>2*a/S e (L x)*F x^2) ((h.ki i).add (h.n.const_mul _)) (by fun_prop) (fun e he=>?_) (by intros;unfold S;positivity) (z.mono fun x h=>(Si _ h).mul_const _)
 --> e : ℝ;  he : e > 0  ⊢ P fun x => K F i x + a ^ 2 * F x ^ 2 - 2 * a / S e (L x) * F x ^ 2
 have r:Rad (fun _=>a) (fun _=>0) := ⟨by intros;fun_prop,fun s _=>by simpa using hasDerivAt_const s a,fun _ _=>⟨ha.le,le_rfl⟩⟩
 --> r : Rad (fun x => a) fun x => 0
 convert (r.f he).p h i L l m (W:=fun x=>2*a/S e (L x)-a^2) ((Sc he _ lc).sub continuous_const) (by simp) using 2
 --> x✝ : X
 --> ⊢ K F i x✝ + a ^ 2 * F x✝ ^ 2 - 2 * a / S e (L x✝) * F x✝ ^ 2 = K F i x✝ - (2 * a / S e (L x✝) - a ^ 2) * F x✝ ^ 2
 ring
lemma pair (h:T F) (i j) (a:ℝ) (n:j≠i:=by decide) (ha:0<a:=by norm_num):P fun x=>K F i x+a^2*F x^2-2*a/‖x i-x j‖*F x^2 :=
 hyd h i (fun x=>x i-x j) (by fun_prop) (by intros;simp [n,add_sub_right_comm]) (ae2 n) a ha
def en (F:X→ℝ) (x:X):ℝ := (∑i,K F i x)/2+(coulomb nuclei x+nuclearRepulsion nuclei)*F x^2
lemma ene:(molecule 5 3 nuclei).energy F=∫x,en F x := by simp [Particles.energy,molecule,kinetic,en,K,Finset.sum_div]
def c0:Space := !₂[0.286,0.973,0]
def c1:Space := !₂[-1.444,0.214,0]
def c2:Space := !₂[-0.65,-1.747,0]
def c3:Space := !₂[0.665,-3.333,0]
lemma nuc:nuclei=[(5,c0),(1,c1),(1,c2),(1,c3)] := rfl
def U (y:Space):ℝ := 5/‖y-c0‖+1/‖y-c1‖+1/‖y-c2‖+1/‖y-c3‖
lemma cou (x:X):coulomb nuclei x=∑i,((∑j∈Finset.Iio i,1/‖x i-x j‖)-U (x i)) := by simp [coulomb,nuc,U,add_assoc]
lemma io (i:Fin 5) (f:Fin 5→ℝ):∑j∈Finset.Iio i,f j=∑j,if j < i then f j else 0 := by rw [←Finset.sum_filter];congr 1;ext;simp
lemma T.e (h:T F):Integrable (en F) := by
 have a {i} {r:X→ℝ} (p:P fun x=>K F i x+1^2*F x^2-2*1/r x*F x^2) (z:ℝ):Integrable fun x=>z/r x*F x^2 :=
  ((((h.ki i).add h.n).sub p.1).const_mul (z/2)).congr (.of_forall fun x=>by simp;/-> i : Fin 5;  r : X → ℝ;  p : P fun x => K F i x + 1 ^ 2 * F x ^ 2 - 2 * 1 / r x * F x ^ 2;  z : ℝ;  x : X  ⊢ z / 2 * (2 / r x * F x ^ 2) = z / r x * F x ^ 2 -/ ring)
 have b (i c):=a (hyd h i (fun x=>x i-c) (by fun_prop) (by intros;simp [add_sub_right_comm]) (ae1 i c) 1 one_pos)
 --> b : ∀ (i : Fin 5) (c : Space) (z : ℝ), Integrable (fun x => z / ‖x i - c‖ * F x ^ 2) volume
 unfold en
 --> ⊢ Integrable (fun x => (∑ i, K F i x) / 2 + (coulomb nuclei x + nuclearRepulsion nuclei) * F x ^ 2) volume
 simp only [cou,U,add_mul,Finset.sum_mul,sub_mul]
 --> ⊢ Integrable (fun x => (∑ i, K F i x) / 2 + (∑ x_1, (∑ i < x_1, 1 / ‖x x_1 - x i‖ * F x ^ 2 - (5 / ‖x x_1 - c0‖ * F x ^ 2 + 1 / ‖x x_1 - c1‖ * F x ^ 2 + 1 / ‖x x_1 - c2‖ * F x ^ 2 + 1 / ‖x x_1 - c3‖ * F x ^ 2)) + nuclearRepulsion nuclei * F x ^ 2)) volume
 exact ((integrable_finset_sum _ fun i _=>h.ki i).div_const 2).add ((integrable_finset_sum _ fun i _=>(integrable_finset_sum _ fun j m=>a (pair h i j 1 (Finset.mem_Iio.1 m).ne) 1).sub ((((b i c0 5).add (b i c1 1)).add (b i c2 1)).add (b i c3 1))).add (h.n.const_mul _))

lemma mom (n:ℕ) {b:ℝ} (h:0<b):∫r in Set.Ioi (0:ℝ),r^n*Real.exp (-(b*r))=(1/b)^(n+1)*n.factorial := by
 have:=Real.integral_rpow_mul_exp_neg_mul_Ioi (a:=n+1) (by positivity) h
 rw [Real.Gamma_nat_eq_factorial,add_sub_cancel_right] at this
 exact_mod_cast this
lemma rad (a c d:ℝ) {z:ℝ} (h:0<z):∫y:Space,(a+c*‖y‖+d/‖y‖)*Real.exp (-z*‖y‖)^2=Real.pi/z^3*(a+c*1.5/z+d*z) := by
 have b:0<2*z := by positivity
 have i (n:ℕ) (c:ℝ):=(Integrable.of_integral_ne_zero (ne_of_eq_of_ne (mom n b) (by positivity))).const_mul c
 --> i : ∀ (n : ℕ) (c : ℝ), Integrable (fun x => c * (x ^ n * Real.exp (-(2 * z * x)))) (volume.restrict (Set.Ioi 0))
 rw [integral_fun_norm_addHaar volume (fun r=>(a+c*r+d/r)*Real.exp (-z*r)^2),setIntegral_congr_fun measurableSet_Ioi (g:=fun r=>a*(r^2*Real.exp (-(2*z*r)))+c*(r^3*Real.exp (-(2*z*r)))+d*(r^1*Real.exp (-(2*z*r))))]
 --> ⊢ Module.finrank ℝ Space • volume.real (Metric.ball 0 1) • ∫ (x : ℝ) in Set.Ioi 0, a * (x ^ 2 * Real.exp (-(2 * z * x))) + c * (x ^ 3 * Real.exp (-(2 * z * x))) + d * (x ^ 1 * Real.exp (-(2 * z * x))) ∂volume = …
 · rw [integral_add (by exact (i 2 a).add (i 3 c)) (i 1 d),integral_add (i 2 a) (i 3 c)]
   --> ⊢ Module.finrank ℝ Space • volume.real (Metric.ball 0 1) • (((∫ (a_1 : ℝ) in Set.Ioi 0, a * (a_1 ^ 2 * Real.exp (-(2 * z * a_1)))) + ∫ (a : ℝ) in Set.Ioi 0, c * (a ^ 3 * Real.exp (-(2 * z * a)))) + ∫ (a : ℝ) in Set.Ioi 0, d * (a ^ 1 * Real.exp (-(2 * z * a)))) = …
   simp only [integral_const_mul,mom _ b]
   --> ⊢ Module.finrank ℝ Space • volume.real (Metric.ball 0 1) • (a * ((1 / (2 * z)) ^ (2 + 1) * ↑(Nat.factorial 2)) + c * ((1 / (2 * z)) ^ (3 + 1) * ↑(Nat.factorial 3)) + d * ((1 / (2 * z)) ^ (1 + 1) * ↑(Nat.factorial 1))) = …
   simp [Measure.real,Nat.factorial]
   --> ⊢ 3 * ((ENNReal.ofReal (Real.pi * 4 / 3)).toReal * (a * ((z⁻¹ * 2⁻¹) ^ 3 * 2) + c * ((z⁻¹ * 2⁻¹) ^ 4 * 6) + d * (z⁻¹ * 2⁻¹) ^ 2)) = …
   rw [ENNReal.toReal_ofReal (by positivity)];field_simp;/-> ⊢ 4 * (a * z * 2 ^ 2 + c * 6 + z ^ 2 * 2 ^ 2 * d) = 2 ^ 4 * (a * z + c * 1.5 + z ^ 2 * d) -/ ring
 --> ⊢ Set.EqOn (fun y => y ^ (Module.finrank ℝ Space - 1) • ((a + c * y + d / y) * Real.exp (-z * y) ^ 2)) (fun r => a * (r ^ 2 * Real.exp (-(2 * z * r))) + c * (r ^ 3 * Real.exp (-(2 * z * r))) + d * (r ^ 1 * Real.exp (-(2 * z * r)))) (Set.Ioi 0)
 · intro r (hr:0<r)
   --> r : ℝ;  hr : 0 < r
   --> ⊢ (fun y => y ^ (Module.finrank ℝ Space - 1) • ((a + c * y + d / y) * Real.exp (-z * y) ^ 2)) r = (fun r => a * (r ^ 2 * Real.exp (-(2 * z * r))) + c * (r ^ 3 * Real.exp (-(2 * z * r))) + d * (r ^ 1 * Real.exp (-(2 * z * r)))) r
   dsimp only
   --> ⊢ r ^ (Module.finrank ℝ Space - 1) • ((a + c * r + d / r) * Real.exp (-z * r) ^ 2) = …
   rw [show -(2*z*r)= -z*r+ -z*r by ring,Real.exp_add];simp;/-> ⊢ r ^ 2 * ((a + c * r + d / r) * Real.exp (-(z * r)) ^ 2) = a * (r ^ 2 * (Real.exp (-(z * r)) * Real.exp (-(z * r)))) + c * (r ^ 3 * (Real.exp (-(z * r)) * Real.exp (-(z * r)))) + d * (r * (Real.exp (-(z * r)) * Real.exp (-(z * r)))) -/ field_simp
def Orb (W f:Space→ℝ):Prop := T f ∧ ∫y,((∑k,fderiv ℝ f y (ee k)^2)+W y*f y^2)<0
lemma orb (a c d z:ℝ) (h:0<z) (n:z^2+a+c*1.5/z+d*z<0):∃f,Orb (fun y=>a+c*‖y‖+d/‖y‖) f := by
 obtain ⟨b,t,b0,b1,bb⟩:∃b:ℝ→ℝ,T b ∧ b 0=1 ∧ (∀x,|b x|≤1) ∧ ∀x,2≤x→b x=0 := by
  let b:ContDiffBump (0:ℝ):=⟨1,2,one_pos,one_lt_two⟩
  exact ⟨b,⟨b.contDiff,b.hasCompactSupport⟩,b.one_of_mem_closedBall (by simp [b]),fun x=>by rw [abs_of_nonneg b.nonneg];exact b.le_one,fun x h=>b.zero_of_le_dist (by simpa [b] using h.trans (le_abs_self x))⟩
 have bc:=t.d.continuous
 --> bc : Continuous b
 have dc:=t.s.continuous_deriv (by simp)
 --> dc : Continuous (deriv b)
 obtain ⟨B,hB⟩:=dc.bounded_above_of_compact_support t.c.deriv
 --> B : ℝ;  hB : ∀ (x : ℝ), ‖deriv b x‖ ≤ B
 let W (y:Space):=a+c*‖y‖+d/‖y‖
 let H (e:ℝ) (y:Space):=((e*deriv b (e*S e y)-z*b (e*S e y))^2+W y*b (e*S e y)^2)*Real.exp (-z*S e y)^2
 have ng:∫y,H 0 y<0 := by
  have:=(rad (z^2+a) c d h).trans_lt (mul_neg_of_pos_of_neg (by positivity) n)
  --> this : ∫ (y : Space), (z ^ 2 + a + c * ‖y‖ + d / ‖y‖) * Real.exp (-z * ‖y‖) ^ 2 < 0
  simpa [H,W,S,b0,add_assoc] using this
 have i0:Integrable fun y:Space=>Real.exp (-z*‖y‖)^2 := by
  simpa using Integrable.of_integral_ne_zero (ne_of_eq_of_ne (rad 1 0 0 h) (by positivity))
 have i1:Integrable fun y=>W y*Real.exp (-z*‖y‖)^2 := ((Integrable.of_integral_ne_zero ng.ne).sub (i0.const_mul (z^2))).congr (.of_forall fun y=>by simp [H,S,b0];/-> y : Space  ⊢ (z ^ 2 + W y) * Real.exp (-(z * ‖y‖)) ^ 2 - z ^ 2 * Real.exp (-(z * ‖y‖)) ^ 2 = W y * Real.exp (-(z * ‖y‖)) ^ 2 -/ ring)
 have i2:Integrable fun y=>((1*B+z*1)^2+|W y| *1^2)*Real.exp (-z*‖y‖)^2 := ((i0.const_mul ((B+z)^2)).add i1.abs).congr (.of_forall fun y=>by simp;/-> y : Space  ⊢ (B + z) ^ 2 * Real.exp (-(z * ‖y‖)) ^ 2 + |W y| * Real.exp (-(z * ‖y‖)) ^ 2 = ((B + z) ^ 2 + |W y|) * Real.exp (-(z * ‖y‖)) ^ 2 -/ ring)
 have m (e):AEStronglyMeasurable (H e) volume := Measurable.aestronglyMeasurable (by simp only [H,W,S];/-> e : ℝ  ⊢ Measurable fun y => ((e * deriv b (e * √(‖y‖ ^ 2 + e)) - z * b (e * √(‖y‖ ^ 2 + e))) ^ 2 + (a + c * ‖y‖ + d / ‖y‖) * b (e * √(‖y‖ ^ 2 + e)) ^ 2) * Real.exp (-z * √(‖y‖ ^ 2 + e)) ^ 2 -/ fun_prop)
 have ev:∀ᶠ e:ℝ in 𝓝[>] 0,e∈Set.Ioo 0 1 := Ioo_mem_nhdsGT one_pos
 have bd (e:ℝ) (he:e∈Set.Ioo 0 1):∀ᵐ y,‖H e y‖≤((1*B+z*1)^2+|W y| *1^2)*Real.exp (-z*‖y‖)^2 := .of_forall fun y=>by
  --> e : ℝ;  he : e ∈ Set.Ioo 0 1;  y : Space
  --> ⊢ ‖H e y‖ ≤ ((1 * B + z * 1) ^ 2 + |W y| * 1 ^ 2) * Real.exp (-z * ‖y‖) ^ 2
  simp only [H,norm_mul]
  --> ⊢ ‖(e * deriv b (e * S e y) - z * b (e * S e y)) ^ 2 + W y * b (e * S e y) ^ 2‖ * ‖Real.exp (-z * S e y) ^ 2‖ ≤ …
  refine mul_le_mul (norm_add_le_of_le ?_ ?_) ?_ (by positivity) (by positivity)
  --> ⊢ ‖(e * deriv b (e * S e y) - z * b (e * S e y)) ^ 2‖ ≤ (1 * B + z * 1) ^ 2
  · rw [norm_pow];apply pow_le_pow_left₀ (norm_nonneg _)
    --> ⊢ ‖e * deriv b (e * S e y) - z * b (e * S e y)‖ ≤ 1 * B + z * 1
    exact norm_sub_le_of_le (norm_mul_le_of_le ((abs_of_pos he.1).trans_le he.2.le) (hB _)) (norm_mul_le_of_le (abs_of_pos h).le (b1 _))
  --> ⊢ ‖W y * b (e * S e y) ^ 2‖ ≤ |W y| * 1 ^ 2
  · simp only [norm_mul,norm_pow,Real.norm_eq_abs];gcongr;/-> ⊢ |b (e * S e y)| ≤ 1 -/ exact b1 _
  --> ⊢ ‖Real.exp (-z * S e y) ^ 2‖ ≤ Real.exp (-z * ‖y‖) ^ 2
  · rw [Real.norm_of_nonneg (by positivity)]
    --> ⊢ Real.exp (-z * S e y) ^ 2 ≤ Real.exp (-z * ‖y‖) ^ 2
    exact pow_le_pow_left₀ (by positivity) (Real.exp_le_exp.2 (by nlinarith [Sl he.1 y])) 2
 have lim:=tendsto_integral_filter_of_dominated_convergence (f:=H 0) _ (.of_forall m) (ev.mono bd) i2 (.of_forall fun y=>((show Continuous (H · y) by simp only [H,S];fun_prop).tendsto 0).mono_left nhdsWithin_le_nhds)
 --> lim : Tendsto (fun n => ∫ (a : Space), H n a ∂volume) (𝓝[>] 0) (𝓝 (∫ (a : Space), H 0 a ∂volume))
 obtain ⟨e,he,l⟩:=(ev.and (lim.eventually_lt_const ng)).exists
 --> e : ℝ;  he : e ∈ Set.Ioo 0 1;  l : ∫ (a : Space), H e a ∂volume < 0
 let f (y):=b (e*S e y)*Real.exp (-z*S e y)
 have tf:T f := by
  have:=Ss he.1
  --> this : ContDiff ℝ (↑⊤) (S e)
  have:=t.s
  --> this : ContDiff ℝ (↑⊤) b
  refine ⟨by fun_prop,.intro (isCompact_closedBall 0 (2/e)) fun y hy=>?_⟩
  --> y : Space;  hy : y ∉ Metric.closedBall 0 (2 / e)  ⊢ f y = 0
  simp at hy
  --> hy : 2 / e < ‖y‖
  simp [f,bb _ ((div_le_iff₀' he.1).1 (hy.le.trans (Sl he.1 y)))]
 have df (y k):fderiv ℝ f y (ee k)=(e*deriv b (e*S e y)-z*b (e*S e y))*Real.exp (-z*S e y)*(y k/S e y) := by
  refine line (tf.d y) ((((t.d _).hasDerivAt.comp 0 ((Sd he.1 y k).const_mul e)).mul ((Sd he.1 y k).const_mul (-z)).exp).congr_deriv ?_)
  --> ⊢ deriv b (e * S e (y + 0 • ee k)) * (e * (y.ofLp k / S e y)) * Real.exp (-z * S e (y + 0 • ee k)) + (b ∘ fun y_1 => e * S e (y + y_1 • ee k)) 0 * (Real.exp (-z * S e (y + 0 • ee k)) * (-z * (y.ofLp k / S e y))) = …
  simp;/-> ⊢ deriv b (e * S e y) * (e * (y.ofLp k / S e y)) * Real.exp (-(z * S e y)) + -(b (e * S e y) * (Real.exp (-(z * S e y)) * (z * (y.ofLp k / S e y)))) = … * Real.exp (-(z * S e y)) * (y.ofLp k / S e y) -/ ring
 have iw:Integrable fun y=>W y*f y^2 := by
  refine i1.mono (Measurable.aestronglyMeasurable (by simp only [f,W,S];fun_prop)) (.of_forall fun y=>?_)
  --> y : Space  ⊢ ‖W y * f y ^ 2‖ ≤ ‖W y * Real.exp (-z * ‖y‖) ^ 2‖
  simp only [f,norm_mul,norm_pow,Real.norm_eq_abs,Real.abs_exp]
  --> ⊢ |W y| * (|b (e * S e y)| * Real.exp (-z * S e y)) ^ 2 ≤ |W y| * Real.exp (-z * ‖y‖) ^ 2
  gcongr _*?_^2
  --> ⊢ |b (e * S e y)| * Real.exp (-z * S e y) ≤ Real.exp (-z * ‖y‖)
  exact (mul_le_of_le_one_left (by positivity) (b1 _)).trans (Real.exp_le_exp.2 (by nlinarith [Sl he.1 y]))
 refine ⟨f,tf,lt_of_le_of_lt (integral_mono (by exact (integrable_finset_sum _ fun k _=>tf.k _).add iw) (i2.mono' (m e) (bd e he)) fun y=>?_) l⟩
 --> y : Space  ⊢ ∑ k, (fderiv ℝ f y) (ee k) ^ 2 + (fun y => a + c * ‖y‖ + d / ‖y‖) y * f y ^ 2 ≤ H e y
 have u:‖y‖^2/S e y^2≤1 := div_le_one_of_le₀ (by linarith [Sq he.1 y,he.1]) (sq_nonneg _)
 rw [ns] at u
 --> u : (y.ofLp 0 ^ 2 + y.ofLp 1 ^ 2 + y.ofLp 2 ^ 2) / S e y ^ 2 ≤ 1
 simp only [df,Fin.sum_univ_three]
 --> ⊢ ((e * deriv b (e * S e y) - z * b (e * S e y)) * Real.exp (-z * S e y) * (y.ofLp 0 / S e y)) ^ 2 + ((e * deriv b (e * S e y) - z * b (e * S e y)) * Real.exp (-z * S e y) * (y.ofLp 1 / S e y)) ^ 2 + ((e * deriv b (e * S e y) - z * b (e * S e y)) * Real.exp (-z * S e y) * (y.ofLp 2 / S e y)) ^ 2 + (a + c * ‖y‖ + d / ‖y‖) * f y ^ 2 ≤ H e y
 simp only [H,f,W]
 --> ⊢ … + (a + c * ‖y‖ + d / ‖y‖) * (b (e * S e y) * Real.exp (-z * S e y)) ^ 2 ≤ ((e * deriv b (e * S e y) - z * b (e * S e y)) ^ 2 + (a + c * ‖y‖ + d / ‖y‖) * b (e * S e y) ^ 2) * Real.exp (-z * S e y) ^ 2
 linear_combination ((e*deriv b (e*S e y)-z*b (e*S e y))*Real.exp (-z*S e y))^2*u
lemma far (A:Set Space) (h:IsCompact A):∃f,Orb (fun _=> -1e-10) f ∧ ∀y∈tsupport f,y∉A := by
 obtain ⟨f,t,n⟩:=orb (-1e-10) 0 0 1e-6 (by norm_num) (by norm_num)
 --> f : Space → ℝ;  t : T f
 --> n : ∫ (y : Space), ∑ k, (fderiv ℝ f y) (ee k) ^ 2 + (fun y => -1e-10 + 0 * ‖y‖ + 0 / ‖y‖) y * f y ^ 2 < 0
 obtain ⟨c,hc⟩:=(Set.ne_univ_iff_exists_notMem _).1 ((IsCompact.prod t.c h).image continuous_sub).ne_univ
 --> c : Space;  hc : c ∉ (fun p => p.1 - p.2) '' tsupport f ×ˢ A
 refine ⟨fun y=>f (y+c),⟨⟨t.s.comp (by fun_prop),t.c.comp_homeomorph (.addRight c)⟩,?_⟩,fun y a b=>hc ⟨(y+c,y),⟨tsupport_comp_subset_preimage f (continuous_id.add continuous_const) a,b⟩,by simp⟩⟩
 --> ⊢ ∫ (y : Space), ∑ k, (fderiv ℝ (fun y => f (y + c)) y) (ee k) ^ 2 + (fun x => -1e-10) y * (fun y => f (y + c)) y ^ 2 < 0
 rw [←integral_add_right_eq_self _ c] at n
 --> n : ∫ (x : Space), ∑ k, (fderiv ℝ f (x + c)) (ee k) ^ 2 + … (x + c) * f (x + c) ^ 2 ∂volume < 0
 simpa [fderiv_comp_add_right] using n
lemma Orb.pos {W f} (h:Orb W f):0<∫y,f y^2 := by
 have:f≠0 := by rintro rfl;/-> h : Orb W 0  ⊢ False -/ simpa using h.2
 obtain ⟨x,hx⟩:=Function.ne_iff.1 this
 --> x : Space;  hx : f x ≠ 0 x
 exact integral_pos_of_integrable_nonneg_nonzero (x:=x) (h.1.d.continuous.pow 2) h.1.n (fun _=>sq_nonneg _) (pow_ne_zero 2 hx)
def Pr (f:Fin 5→Space→ℝ) (x:X):ℝ := ∏i,f i (x i)
lemma prs (f):tsupport (Pr f)⊆Set.univ.pi fun i=>tsupport (f i) :=
 closure_minimal (fun x h i _=>subset_tsupport _ (Finset.prod_ne_zero_iff.1 h i (by simp))) (isClosed_set_pi fun _ _=>isClosed_tsupport _)
lemma prt {f:Fin 5→Space→ℝ} (h:∀i,T (f i)):T (Pr f) :=
 ⟨contDiff_prod fun i _=>(h i).s.comp (by fun_prop),(isCompact_univ_pi fun i=>(h i).c).of_isClosed_subset (isClosed_tsupport _) (prs f)⟩
lemma prp {f:Fin 5→Space→ℝ} (h:∀i,T (f i)) (i) {W} (o:Orb W (f i)):P fun x=> -(K (Pr f) i x+W (x i)*Pr f x^2) := by
 have d (x:X) (v):fderiv ℝ (Pr f) x (Pi.single i v)=fderiv ℝ (f i) (x i) v*∏j,f (i.succAbove j) (x (i.succAbove j)) := by
  apply line ((prt h).d x)
  --> ⊢ HasDerivAt (fun t => Pr f (x + t • Pi.single i v)) ((fderiv ℝ (f i) (x i)) v * …) 0
  simpa [Pr,Fin.prod_univ_succAbove _ i] using HasDerivAt.mul_const (((h i).d (x i)).hasFDerivAt.hasLineDerivAt v) (∏j,f (i.succAbove j) (x (i.succAbove j)))
 let g (j y):=if j=i then (∑k,fderiv ℝ (f i) y (ee k)^2)+W y*f i y^2 else f j y^2
 have e (x):K (Pr f) i x+W (x i)*Pr f x^2=∏j,g j (x j) := by
  simp [K,d,Pr,g,Fin.prod_univ_succAbove _ i,Fin.sum_univ_three,Finset.prod_pow];ring
 simp only [e]
 --> ⊢ P fun x => -∏ j, g j (x j)
 refine ⟨(Integrable.fintype_prod (f:=g) fun j=>?_).neg,?_⟩
 --> j : Fin 5  ⊢ Integrable (g j) volume
 · by_cases a:j=i <;> simp only [g,a,if_true,if_false]
   --> a : j = i  ⊢ Integrable (fun y => ∑ k, (fderiv ℝ (f i) y) (ee k) ^ 2 + W y * f i y ^ 2) volume
   exacts [.of_integral_ne_zero o.2.ne,(h j).n]
 --> ⊢ 0 ≤ ∫ (x : X), (fun x => -∏ j, g j (x j)) x
 rw [integral_neg,integral_fintype_prod_volume_eq_prod,Fin.prod_univ_succAbove _ i]
 --> ⊢ 0 ≤ -((∫ (x : Space), g i x) * ∏ i_1, ∫ (x : Space), g (i.succAbove i_1) x)
 simp [g]
 --> ⊢ (∫ (x : Space), ∑ k, (fderiv ℝ (f i) x) (ee k) ^ 2 + W x * f i x ^ 2) * ∏ x, ∫ (x_1 : Space), f (i.succAbove x) x_1 ^ 2 ≤ 0
 exact mul_nonpos_of_nonpos_of_nonneg o.2.le (by positivity)
lemma cperm (s:Equiv.Perm (Fin 5)) (x:X):coulomb nuclei (x∘s)=coulomb nuclei x := by
 have a (x:X):coulomb nuclei x=∑i,((∑j,1/‖x i-x j‖)/2-U (x i)) := by
  simp only [cou,io,Fin.sum_univ_five];simp [norm_sub_rev];ring
 rw [a,a]
 --> ⊢ ∑ i, ((∑ j, 1 / ‖(x ∘ ⇑s) i - (x ∘ ⇑s) j‖) / 2 - U ((x ∘ ⇑s) i)) = ∑ i, ((∑ j, 1 / ‖x i - x j‖) / 2 - U (x i))
 refine Fintype.sum_equiv s _ _ fun i=>?_
 --> i : Fin 5
 --> ⊢ (∑ j, 1 / ‖(x ∘ ⇑s) i - (x ∘ ⇑s) j‖) / 2 - U ((x ∘ ⇑s) i) = (∑ j, 1 / ‖x (s i) - x j‖) / 2 - U (x (s i))
 rw [←Equiv.sum_comp s fun j=>1/‖x (s i)-x j‖];/-> ⊢ … = (∑ i_1, 1 / ‖x (s i) - x (s i_1)‖) / 2 - U (x (s i)) -/ rfl
lemma sqs {ι:Type} (s:Finset ι) (f:ι→ℝ) (h:∀a∈s,∀b∈s,f a≠0→f b≠0→b=a):(∑a∈s,f a)^2=∑a∈s,f a^2 := by
 simp only [sq,Finset.sum_mul_sum]
 --> ⊢ ∑ i ∈ s, ∑ j ∈ s, f i * f j = ∑ x ∈ s, f x * f x
 refine Finset.sum_congr rfl fun a m=>Finset.sum_eq_single_of_mem a m fun b n q=>?_
 --> a : ι;  m : a ∈ s;  b : ι;  n : b ∈ s;  q : b ≠ a  ⊢ f a * f b = 0
 by_contra z
 --> z : ¬f a * f b = 0  ⊢ False
 exact q (h a m b n (left_ne_zero_of_mul z) (right_ne_zero_of_mul z))
lemma anti (h:T F) (n:0<∫x,F x^2) (dj:∀x∈tsupport F,∀y∈tsupport F,∀i j:Fin 5,(i.val<3↔j.val<3)→x i=y j→i=j):∃G,(molecule 5 3 nuclei).IsState G ∧ ∫x,en G x=(∫x,en F x)/∫x,F x^2 := by
 obtain ⟨A,mA⟩:∃A:Finset (Equiv.Perm (Fin 5)),∀s,s∈A↔∀i,((s i).val<3↔i.val<3) := ⟨Finset.univ.filter fun s=>∀i,((s i).val<3↔i.val<3),by simp⟩
 have ca:0<A.card := Finset.card_pos.2 ⟨1,by simp [mA]⟩
 obtain ⟨c,hc⟩:∃c:ℝ,c^2=1/(A.card*∫x,F x^2) := ⟨_,Real.sq_sqrt (by positivity)⟩
 let w (s:Equiv.Perm (Fin 5)):ℝ:=c*(s.sign:ℤ)
 have ww (s):w s^2=c^2 := by rcases Int.units_eq_one_or s.sign with a|a <;> simp [w,a]
 let L (s:Equiv.Perm (Fin 5)):X≃L[ℝ]X := (LinearEquiv.funCongrLeft ℝ Space s).toContinuousLinearEquiv
 have La (s x):L s x=x∘s := rfl
 let G (x):=∑s∈A,w s*F (L s x)
 have Q (x) (f:Equiv.Perm (Fin 5)→ℝ) (z:∀s,f s≠0→L s x∈tsupport F):(∑s∈A,w s*f s)^2=∑s∈A,c^2*f s^2 := by
  rw [sqs];/-> ⊢ ∑ a ∈ A, (w a * f a) ^ 2 = ∑ s ∈ A, c ^ 2 * f s ^ 2 -/ simp only [mul_pow,ww]
  --> ⊢ ∀ a ∈ A, ∀ b ∈ A, w a * f a ≠ 0 → w b * f b ≠ 0 → b = a
  intro a ha b hb u v
  --> a : Equiv.Perm (Fin 5);  ha : a ∈ A;  b : Equiv.Perm (Fin 5);  hb : b ∈ A;  u : w a * f a ≠ 0
  --> v : w b * f b ≠ 0
  refine Equiv.ext fun i=>?_
  --> i : Fin 5  ⊢ b i = a i
  exact a.symm_apply_eq.1 (dj _ (z a (right_ne_zero_of_mul u)) _ (z b (right_ne_zero_of_mul v)) (a.symm (b i)) i (by rw [←(mA a).1 ha,a.apply_symm_apply,(mA b).1 hb]) (by simp [La]))
 have g2 (x):G x^2=∑s∈A,c^2*F (L s x)^2 := Q x _ fun s z=>subset_tsupport _ z
 have d2 (x v):fderiv ℝ G x v^2=∑s∈A,c^2*fderiv ℝ F (L s x) (L s v)^2 := by
  have d:HasFDerivAt G _ x:=HasFDerivAt.fun_sum (u:=A) fun s _=>((h.d _).hasFDerivAt.comp x (L s).hasFDerivAt).const_mul (w s)
  --> d : HasFDerivAt G (∑ i ∈ A, w i • fderiv ℝ F ((L i) x) ∘SL ↑(L i)) x
  rw [←Q x _ fun s z=>support_fderiv_subset ℝ (fun q=>z (by rw [q];rfl)),d.fderiv];/-> ⊢ (∑ i ∈ A, w i • fderiv ℝ F ((L i) x) ∘SL ↑(L i)) v ^ 2 = (∑ s ∈ A, w s * (fderiv ℝ F ((L s) x)) ((L s) v)) ^ 2 -/ simp
 have e (x):en G x=∑s∈A,c^2*en F (L s x) := by
  have k:∑i,K G i x=∑s∈A,c^2*∑i,K F i (L s x) := by
   simp only [K,d2,Finset.sum_comm (t:=A),Finset.mul_sum]
   --> ⊢ ∑ y ∈ A, ∑ x_1, ∑ x_2, c ^ 2 * (fderiv ℝ F ((L y) x)) ((L y) (Pi.single x_1 (ee x_2))) ^ 2 = ∑ s ∈ A, ∑ x_1, ∑ i, c ^ 2 * (fderiv ℝ F ((L s) x)) (Pi.single x_1 (ee i)) ^ 2
   refine Finset.sum_congr rfl fun s _=>(Fintype.sum_equiv s _ _ fun i=>?_).symm
   --> s : Equiv.Perm (Fin 5);  x✝ : s ∈ A;  i : Fin 5
   --> ⊢ ∑ i_1, c ^ 2 * (fderiv ℝ F ((L s) x)) (Pi.single i (ee i_1)) ^ 2 = ∑ x_1, c ^ 2 * (fderiv ℝ F ((L s) x)) ((L s) (Pi.single (s i) (ee x_1))) ^ 2
   have (v:Space):L s (Pi.single (s i) v)=Pi.single i v := by funext j;/-> j : Fin 5  ⊢ (L s) (Pi.single (s i) v) j = Pi.single i v j -/ simp [La,Pi.single_apply]
   simp only [this]
  rw [en,k,g2,Finset.sum_div,Finset.mul_sum,←Finset.sum_add_distrib]
  --> ⊢ ∑ x_1 ∈ A, ((c ^ 2 * ∑ i, K F i ((L x_1) x)) / 2 + (coulomb nuclei x + nuclearRepulsion nuclei) * (c ^ 2 * F ((L x_1) x) ^ 2)) = ∑ s ∈ A, c ^ 2 * en F ((L s) x)
  refine Finset.sum_congr rfl fun s _=>?_
  --> s : Equiv.Perm (Fin 5);  x✝ : s ∈ A
  --> ⊢ (c ^ 2 * ∑ i, K F i ((L s) x)) / 2 + … * (c ^ 2 * F ((L s) x) ^ 2) = c ^ 2 * en F ((L s) x)
  simp only [en,La,cperm];/-> ⊢ (c ^ 2 * ∑ x_1, K F x_1 (x ∘ ⇑s)) / 2 + … * (c ^ 2 * F (x ∘ ⇑s) ^ 2) = c ^ 2 * ((∑ x_1, K F x_1 (x ∘ ⇑s)) / 2 + (coulomb nuclei x + nuclearRepulsion nuclei) * F (x ∘ ⇑s) ^ 2) -/ ring
 have I (f:X→ℝ) (i:Integrable f):∫x,∑s∈A,c^2*f (L s x)=(∫x,f x)/∫x,F x^2 := by
  have m (s):MeasurePreserving (L s) := volume_preserving_arrowCongr' s.symm (MeasurableEquiv.refl Space) (.id _)
  rw [integral_finset_sum _ fun s _=>by exact ((m s).integrable_comp_of_integrable i).const_mul _]
  --> ⊢ ∑ i ∈ A, ∫ (a : X), c ^ 2 * f ((L i) a) = (∫ (x : X), f x) / ∫ (x : X), F x ^ 2
  simp only [integral_const_mul,fun s=>(m s).integral_comp (L s).toHomeomorph.measurableEmbedding f,Finset.sum_const,nsmul_eq_mul,hc]
  --> ⊢ ↑A.card * (1 / (↑A.card * ∫ (x : X), F x ^ 2) * ∫ (y : X), f y ∂volume) = (∫ (y : X), f y) / ∫ (x : X), F x ^ 2
  field_simp
 refine ⟨G,⟨ContDiff.sum fun s _=>contDiff_const.mul (h.s.comp (L s).contDiff),?_,?_,?_⟩,by simp only [e];/-> ⊢ ∫ (x : X), ∑ s ∈ A, c ^ 2 * en F ((L s) x) = (∫ (x : X), en F x) / ∫ (x : X), F x ^ 2 -/ exact I _ h.e⟩
 --> ⊢ HasCompactSupport G
 · have:G=∑s∈A,fun x=>w s*F (L s x) := by funext x;/-> x : X  ⊢ G x = (∑ s ∈ A, fun x => w s * F ((L s) x)) x -/ simp [G]
   rw [this]
   --> ⊢ HasCompactSupport (∑ s ∈ A, fun x => w s * F ((L s) x))
   exact Finset.sum_induction _ HasCompactSupport (fun _ _=>.add) .zero fun s _=>(h.c.comp_homeomorph (L s).toHomeomorph).mul_left
 --> ⊢ (molecule 5 3 nuclei).Allowed G
 · intro i j ne sp x
   --> i j : Fin 5;  ne : i ≠ j;  sp : ↑i < 3 ↔ ↑j < 3;  x : Fin 5 → Space
   --> ⊢ G (x ∘ ⇑(Equiv.swap i j)) = -G x
   have u (k):(Equiv.swap i j k).val<3↔k.val<3 := by rw [Equiv.swap_apply_def];/-> ⊢ ↑(if k = i then j else if k = j then i else k) < 3 ↔ ↑k < 3 -/ split_ifs <;> omega
   simp only [G,←Finset.sum_neg_distrib]
   --> ⊢ ∑ s ∈ A, w s * F ((L s) (x ∘ ⇑(Equiv.swap i j))) = ∑ x_1 ∈ A, -(w x_1 * F ((L x_1) x))
   refine Finset.sum_equiv (Equiv.mulLeft (Equiv.swap i j)) (by simp [mA,u]) fun s _=>?_
   --> s : Equiv.Perm (Fin 5);  x✝ : s ∈ A
   --> ⊢ … = -(w ((Equiv.mulLeft (Equiv.swap i j)) s) * F ((L ((Equiv.mulLeft (Equiv.swap i j)) s)) x))
   simp [w,ne,La,Function.comp_assoc]
 --> ⊢ ∫ (x : Fin 5 → Space), G x ^ 2 = 1
 · simp only [g2];/-> ⊢ ∫ (x : Fin 5 → Space), ∑ s ∈ A, c ^ 2 * F ((L s) x) ^ 2 = 1 -/ rw [I _ h.n,div_self n.ne']
lemma tg {r s:ℝ} (t:ℝ) (h:0<r) (l:r≤ s):2*t-t^2*s≤1/r := by
 have:2*t-t^2*r≤1/r := by rw [le_div_iff₀ h];/-> ⊢ (2 * t - t ^ 2 * r) * r ≤ 1 -/ nlinarith [sq_nonneg (t*r-1)]
 linear_combination this+t^2*l
lemma d01:1.8891746≤‖c0-c1‖ ∧ ‖c0-c1‖≤1.8891748 := by
 constructor <;> apply le_of_sq_le_sq _ (by positivity) <;> rw [ns] <;> simp [c0,c1] <;> norm_num
lemma d02:2.8765423≤‖c0-c2‖ ∧ ‖c0-c2‖≤2.8765425 := …  -- left out, as it's much like another proof
lemma d03:4.3226469≤‖c0-c3‖ ∧ ‖c0-c3‖≤4.3226471 := …  -- left out, as it's much like another proof
lemma d12:2.1156457≤‖c1-c2‖ ∧ ‖c1-c2‖≤2.1156459 := …  -- left out, as it's much like another proof
lemma d13:4.1266317≤‖c1-c3‖ ∧ ‖c1-c3‖≤4.1266319 := …  -- left out, as it's much like another proof
lemma d23:2.0602477≤‖c2-c3‖ ∧ ‖c2-c3‖≤2.0602479 := …  -- left out, as it's much like another proof
lemma iv {a b r:ℝ} (h:a≤r ∧ r≤b) (p:0<a):b⁻¹≤r⁻¹ ∧ r⁻¹≤a⁻¹ := ⟨inv_anti₀ (p.trans_le h.1) h.2,inv_anti₀ p h.1⟩
lemma nr:6.741921≤nuclearRepulsion nuclei ∧ nuclearRepulsion nuclei≤6.741941 := by
 obtain ⟨a0,b0⟩:=iv d01 (by norm_num)
 --> a0 : 1.8891748⁻¹ ≤ ‖c0 - c1‖⁻¹;  b0 : ‖c0 - c1‖⁻¹ ≤ 1.8891746⁻¹
 norm_num1 at a0 b0
 --> a0 : 2500000 / 4722937 ≤ ‖c0 - c1‖⁻¹;  b0 : ‖c0 - c1‖⁻¹ ≤ 5000000 / 9445873
 obtain ⟨a1,b1⟩:=iv d02 (by norm_num)
 --> a1 : 2.8765425⁻¹ ≤ ‖c0 - c2‖⁻¹;  b1 : ‖c0 - c2‖⁻¹ ≤ 2.8765423⁻¹
 norm_num1 at a1 b1
 --> a1 : 400000 / 1150617 ≤ ‖c0 - c2‖⁻¹;  b1 : ‖c0 - c2‖⁻¹ ≤ 10000000 / 28765423
 obtain ⟨a2,b2⟩:=iv d03 (by norm_num)
 --> a2 : 4.3226471⁻¹ ≤ ‖c0 - c3‖⁻¹;  b2 : ‖c0 - c3‖⁻¹ ≤ 4.3226469⁻¹
 norm_num1 at a2 b2
 --> a2 : 10000000 / 43226471 ≤ ‖c0 - c3‖⁻¹;  b2 : ‖c0 - c3‖⁻¹ ≤ 10000000 / 43226469
 obtain ⟨a3,b3⟩:=iv d12 (by norm_num)
 --> a3 : 2.1156459⁻¹ ≤ ‖c1 - c2‖⁻¹;  b3 : ‖c1 - c2‖⁻¹ ≤ 2.1156457⁻¹
 norm_num1 at a3 b3
 --> a3 : 10000000 / 21156459 ≤ ‖c1 - c2‖⁻¹;  b3 : ‖c1 - c2‖⁻¹ ≤ 10000000 / 21156457
 obtain ⟨a4,b4⟩:=iv d13 (by norm_num)
 --> a4 : 4.1266319⁻¹ ≤ ‖c1 - c3‖⁻¹;  b4 : ‖c1 - c3‖⁻¹ ≤ 4.1266317⁻¹
 norm_num1 at a4 b4
 --> a4 : 10000000 / 41266319 ≤ ‖c1 - c3‖⁻¹;  b4 : ‖c1 - c3‖⁻¹ ≤ 10000000 / 41266317
 obtain ⟨a5,b5⟩:=iv d23 (by norm_num)
 --> a5 : 2.0602479⁻¹ ≤ ‖c2 - c3‖⁻¹;  b5 : ‖c2 - c3‖⁻¹ ≤ 2.0602477⁻¹
 norm_num1 at a5 b5
 --> a5 : 10000000 / 20602479 ≤ ‖c2 - c3‖⁻¹;  b5 : ‖c2 - c3‖⁻¹ ≤ 10000000 / 20602477
 simp [nuc,nuclearRepulsion,div_eq_mul_inv]
 --> ⊢ 6.741921 ≤ 5 * ‖c0 - c1‖⁻¹ + (5 * ‖c0 - c2‖⁻¹ + 5 * ‖c0 - c3‖⁻¹) + (‖c1 - c2‖⁻¹ + ‖c1 - c3‖⁻¹ + ‖c2 - c3‖⁻¹) ∧ 5 * ‖c0 - c1‖⁻¹ + (5 * ‖c0 - c2‖⁻¹ + 5 * ‖c0 - c3‖⁻¹) + (‖c1 - c2‖⁻¹ + ‖c1 - c3‖⁻¹ + ‖c2 - c3‖⁻¹) ≤ 6.741941
 constructor <;> linarith
def Fr (x a b:ℝ):Prop := 0<b ∧ x=a/b
lemma Fr.add {x a b c d n m:ℝ} (h:Fr x a b) (p:0<d) (u:n=a*d+b*c) (v:m=b*d):Fr (x+c/d) n m := ⟨v ▸ mul_pos h.1 p,by rw [h.2,u,v,div_add_div _ _ h.1.ne' p.ne']⟩
lemma Fr.fin {x a b} (h:Fr x a b) (p:0≤a):0≤x := h.2 ▸ div_nonneg p h.1.le
def Hb (x y:ℝ):List ℝ→ℝ
 | []=>0
 | a::l=>a*y^l.length+x*Hb x y l
lemma hb {x y:ℝ} (a:0≤x) (b:0≤y) (l:List ℝ) (h:∀c∈l,0≤c):0≤Hb x y l := by
 induction l with
 | nil=>exact le_rfl
 | cons c l i=>
  obtain ⟨u,v⟩:=List.forall_mem_cons.1 h
  have:=i v
  rw [Hb];positivity
lemma den {a b:ℝ} (x:ℝ) (h:0≤a) (u:a≤100) (g:0≤b):0<1+a*(0.999*x^2-0.0001)+b*(0.999*x^2-0.0001)^2 :=
 add_pos_of_pos_of_nonneg (by nlinarith [mul_nonneg h (sq_nonneg x)]) (by positivity)
set_option maxHeartbeats 8000000
set_option maxRecDepth 9000
lemma pq (s:ℝ) (h:0<s) (l:0≤ s) :0≤(0.358)/(1)+(5.431)/((1+1.779*(s^2)+0.001*(s^2)^2))+(-2)/(s)+(2)/((1+3.373*(s^2)+5.972*(s^2)^2)*s)+(-(2*3.373*s+4*5.972*s^3)-3)/((1+3.373*(s^2)+5.972*(s^2)^2)^2) := by
 have r:Fr ((0.358)/(1)) (0.358) (1) := ⟨by positivity,rfl⟩
 replace r:=r.add (c:=5.431) (d:=(1+1.779*(s^2)+0.001*(s^2)^2)) (n:=(179*s^4/500000 + 318441*s^2/500000 + 5789/1000:ℝ)) (m:=(s^4/1000 + 1779*s^2/1000 + 1:ℝ)) (by first | positivity | exact den _ (by norm_num) (by norm_num) (by … (the rest is mostly numbers)
lemma p1 (s:ℝ) (h:0<s) (l:0≤ s) … (the rest is mostly numbers)
lemma p2 (s:ℝ) (h:0<s) (l:2≤ s) … (the rest is mostly numbers)
def p (s:ℝ):=5/(1+0.198*s+0.214*s^2+0.694*s^6)
def dp (s:ℝ):=5*(0.198+2*0.214*s+6*0.694*s^5)/(1+0.198*s+0.214*s^2+0.694*s^6)^2
def q (s:ℝ):=1/(1+3.373*(s^2)+5.972*(s^2)^2)
def dq (s:ℝ):=(2*3.373*s+4*5.972*s^3)/(1+3.373*(s^2)+5.972*(s^2)^2)^2
def uu (s:ℝ):=max (1.001-1.001^2*s) (-1.001)
def M (s r:ℝ):=0.358+5.431/(1+1.779*(0.999*(s-r)^2-0.0001)+0.001*(0.999*(s-r)^2-0.0001)^2)+2*p s*(1/(1+3.373*(0.999*(s-r)^2-0.0001)+5.972*(0.999*(s-r)^2-0.0001)^2))
lemma rp:Rad p dp := by
 refine ⟨fun s h=>by unfold p;fun_prop (disch:=positivity),fun s h=>?_,fun s h=>by unfold p dp;/-> s : ℝ;  h : s > 0  ⊢ 0 ≤ 5 / (1 + 0.198 * s + 0.214 * s ^ 2 + 0.694 * s ^ 6) ∧ 0 ≤ 5 * (0.198 + 2 * 0.214 * s + 6 * 0.694 * s ^ 5) / (1 + 0.198 * s + 0.214 * s ^ 2 + 0.694 * s ^ 6) ^ 2 -/ constructor <;> positivity⟩
 --> s : ℝ;  h : s > 0  ⊢ HasDerivAt p (-dp s) s
 have i:=hasDerivAt_id' s
 --> i : HasDerivAt (fun x => x) 1 s
 refine ((hasDerivAt_const s (5:ℝ)).fun_div ((((i.const_mul 0.198).const_add 1).fun_add ((i.fun_pow 2).const_mul 0.214)).fun_add ((i.fun_pow 6).const_mul 0.694)) (by positivity)).congr_deriv ?_
 --> ⊢ (0 * (1 + 0.198 * s + 0.214 * s ^ 2 + 0.694 * s ^ 6) - 5 * (0.198 * 1 + 0.214 * (↑2 * s ^ (2 - 1) * 1) + 0.694 * (↑6 * s ^ (6 - 1) * 1))) / (1 + 0.198 * s + 0.214 * s ^ 2 + 0.694 * s ^ 6) ^ 2 = -dp s
 rw [dp,←neg_div];congr 1;norm_num;/-> ⊢ 99 / 500 + 107 / 500 * (2 * s) + 347 / 500 * (6 * s ^ 5) = 99 / 500 + 107 / 250 * s + 1041 / 250 * s ^ 5 -/ ring
lemma rq:Rad q dq := by
 refine ⟨fun s h=>by unfold q;fun_prop (disch:=positivity),fun s h=>?_,fun s h=>by unfold q dq;/-> s : ℝ;  h : s > 0  ⊢ 0 ≤ 1 / (1 + 3.373 * s ^ 2 + 5.972 * (s ^ 2) ^ 2) ∧ 0 ≤ (2 * 3.373 * s + 4 * 5.972 * s ^ 3) / (1 + 3.373 * s ^ 2 + 5.972 * (s ^ 2) ^ 2) ^ 2 -/ constructor <;> positivity⟩
 --> s : ℝ;  h : s > 0  ⊢ HasDerivAt q (-dq s) s
 have i:=hasDerivAt_pow 2 s
 --> i : HasDerivAt (fun x => x ^ 2) (↑2 * s ^ (2 - 1)) s
 refine ((hasDerivAt_const s (1:ℝ)).fun_div (((i.const_mul 3.373).const_add 1).fun_add ((i.fun_pow 2).const_mul 5.972)) (by positivity)).congr_deriv ?_
 --> ⊢ (0 * (1 + 3.373 * s ^ 2 + 5.972 * (s ^ 2) ^ 2) - 1 * (3.373 * (↑2 * s ^ (2 - 1)) + 5.972 * (↑2 * (s ^ 2) ^ (2 - 1) * (↑2 * s ^ (2 - 1))))) / (1 + 3.373 * s ^ 2 + 5.972 * (s ^ 2) ^ 2) ^ 2 = -dq s
 rw [dq,←neg_div];congr 1;norm_num;/-> ⊢ -(1493 / 250 * (2 * s ^ 2 * (2 * s))) + -(3373 / 1000 * (2 * s)) = -(2986 / 125 * s ^ 3) + -(3373 / 500 * s) -/ ring
lemma pp (s:ℝ) (h:0<s):10/s-2*p s/s+dp s+p s^2+M s 1.8892+M s 2.8765+M s 4.3226≤22.7+8*uu s := by
 have D:0<(1+0.198*s+0.214*s^2+0.694*s^6) := by positivity
 have u1:1.001-1.001^2*s≤uu s:=le_max_left _ _
 have u2:-1.001≤uu s:=le_max_right _ _
 have a:=p1 s h h.le
 have b:=p2 s h
 unfold M p dp
 generalize (1+0.198*s+0.214*s^2+0.694*s^6)=z0 at *
 --> z0 : ℝ;  D : 0 < z0  ⊢ (long)
 generalize (1+3.373*(0.999*(s-1.8892)^2-0.0001)+5.972*(0.999*(s-1.8892)^2-0.0001)^2)=z1 at *
 --> z1 : ℝ  ⊢ (long)
 generalize (1+1.779*(0.999*(s-1.8892)^2-0.0001)+0.001*(0.999*(s-1.8892)^2-0.0001)^2)=z2 at *
 --> z2 : ℝ  ⊢ (long)
 generalize (1+3.373*(0.999*(s-2.8765)^2-0.0001)+5.972*(0.999*(s-2.8765)^2-0.0001)^2)=z3 at *
 --> z3 : ℝ  ⊢ (long)
 generalize (1+1.779*(0.999*(s-2.8765)^2-0.0001)+0.001*(0.999*(s-2.8765)^2-0.0001)^2)=z4 at *
 --> z4 : ℝ
 --> b : 2 ≤ s → 0 ≤ (22.7 - 3 * 0.358 - 8 * 1.001) * z0 / 1 + (10 - 10 * z0) / s + (-5 * (0.198 + 2 * 0.214 * s + 6 * 0.694 * s ^ 5) - 25) / z0 + -10 / z1 + -5.431 * z0 / z2 + -10 / z3 + -5.431 * z0 / z4 + -10 / (1 + 3.373 * (0.999 * (s - 4.3226) ^ 2 - 1e-4) + 5.972 * (0.999 * (s - 4.3226) ^ 2 - 1e-4) ^ 2) + -5.431 * z0 / (1 + 1.779 * (0.999 * (s - 4.3226) ^ 2 - 1e-4) + 1e-3 * (0.999 * (s - 4.3226) ^ 2 - 1e-4) ^ 2)
 --> ⊢ (long)
 generalize (1+3.373*(0.999*(s-4.3226)^2-0.0001)+5.972*(0.999*(s-4.3226)^2-0.0001)^2)=z5 at *
 --> z5 : ℝ
 --> a : s ≤ 2 → 0 ≤ (22.7 - 3 * 0.358 + 8 * (1.001 - 1.001 ^ 2 * s)) * z0 / 1 + (10 - 10 * z0) / s + (-5 * (0.198 + 2 * 0.214 * s + 6 * 0.694 * s ^ 5) - 25) / z0 + -10 / z1 + -5.431 * z0 / z2 + -10 / z3 + -5.431 * z0 / z4 + -10 / z5 + -5.431 * z0 / (1 + 1.779 * (0.999 * (s - 4.3226) ^ 2 - 1e-4) + 1e-3 * (0.999 * (s - 4.3226) ^ 2 - 1e-4) ^ 2)
 --> b : 2 ≤ s → 0 ≤ … + -10 / z5 + …
 --> ⊢ 10 / s - 2 * (5 / z0) / s + 5 * (0.198 + 2 * 0.214 * s + 6 * 0.694 * s ^ 5) / z0 ^ 2 + (5 / z0) ^ 2 + (0.358 + 5.431 / z2 + 2 * (5 / z0) * (1 / z1)) + (0.358 + 5.431 / z4 + 2 * (5 / z0) * (1 / z3)) + (0.358 + 5.431 / (1 + 1.779 * (0.999 * (s - 4.3226) ^ 2 - 1e-4) + 1e-3 * (0.999 * (s - 4.3226) ^ 2 - 1e-4) ^ 2) + 2 * (5 / z0) * (1 / z5)) ≤ 22.7 + 8 * uu s
 generalize (1+1.779*(0.999*(s-4.3226)^2-0.0001)+0.001*(0.999*(s-4.3226)^2-0.0001)^2)=z6 at *
 --> z6 : ℝ;  a : s ≤ 2 → 0 ≤ … + -5.431 * z0 / z6;  b : 2 ≤ s → 0 ≤ … + -5.431 * z0 / z6
 --> ⊢ … + (0.358 + 5.431 / z6 + 2 * (5 / z0) * (1 / z5)) ≤ 22.7 + 8 * uu s
 rcases le_total s (2) with l|l
 --> l : s ≤ 2
 · have v:=div_nonneg (a l) D.le
   --> v : 0 ≤ ((22.7 - 3 * 0.358 + 8 * (1.001 - 1.001 ^ 2 * s)) * z0 / 1 + (10 - 10 * z0) / s + (-5 * (0.198 + 2 * 0.214 * s + 6 * 0.694 * s ^ 5) - 25) / z0 + -10 / z1 + -5.431 * z0 / z2 + -10 / z3 + -5.431 * z0 / z4 + -10 / z5 + -5.431 * z0 / z6) / z0
   linear_combination (norm:=skip) v+8*u1
   --> ⊢ … + (((22.7 - 3 * 0.358 + 8 * (1.001 - 1.001 ^ 2 * s)) * z0 / 1 + (10 - 10 * z0) / s + (-5 * (0.198 + 2 * 0.214 * s + 6 * 0.694 * s ^ 5) - 25) / z0 + -10 / z1 + -5.431 * z0 / z2 + -10 / z3 + -5.431 * z0 / z4 + -10 / z5 + -5.431 * z0 / z6) / z0 + 8 * uu s) - (22.7 + 8 * uu s + (0 + 8 * (1.001 - 1.001 ^ 2 * s))) ≤ 0
   apply le_of_eq
   simp only [div_eq_mul_inv]
   --> ⊢ 10 * s⁻¹ - 2 * (5 * z0⁻¹) * s⁻¹ + … * (z0 ^ 2)⁻¹ + (5 * z0⁻¹) ^ 2 + (0.358 + 5.431 * z2⁻¹ + 2 * (5 * z0⁻¹) * (1 * z1⁻¹)) + (0.358 + 5.431 * z4⁻¹ + 2 * (5 * z0⁻¹) * (1 * z3⁻¹)) + (0.358 + 5.431 * z6⁻¹ + 2 * (5 * z0⁻¹) * (1 * z5⁻¹)) + ((… * 1⁻¹ + (10 - 10 * z0) * s⁻¹ + … * z0⁻¹ + -10 * z1⁻¹ + -5.431 * z0 * z2⁻¹ + -10 * z3⁻¹ + -5.431 * z0 * z4⁻¹ + -10 * z5⁻¹ + -5.431 * z0 * z6⁻¹) * z0⁻¹ + 8 * uu s) - … = 0
   generalize z1⁻¹=y1,z2⁻¹=y2,z3⁻¹=y3,z4⁻¹=y4,z5⁻¹=y5,z6⁻¹=y6
   --> y1 y2 y3 y4 y5 y6 : ℝ
   --> ⊢ … + (0.358 + 5.431 * y2 + 2 * (5 * z0⁻¹) * (1 * y1)) + (0.358 + 5.431 * y4 + 2 * (5 * z0⁻¹) * (1 * y3)) + (0.358 + 5.431 * y6 + 2 * (5 * z0⁻¹) * (1 * y5)) + ((… + -10 * y1 + -5.431 * z0 * y2 + -10 * y3 + -5.431 * z0 * y4 + -10 * y5 + -5.431 * z0 * y6) * z0⁻¹ + 8 * uu s) - … = 0
   field_simp
   ring
 --> l : 2 ≤ s
 · have v:=div_nonneg (b l) D.le
   --> v : 0 ≤ ((22.7 - 3 * 0.358 - 8 * 1.001) * z0 / 1 + (10 - 10 * z0) / s + (-5 * (0.198 + 2 * 0.214 * s + 6 * 0.694 * s ^ 5) - 25) / z0 + -10 / z1 + -5.431 * z0 / z2 + -10 / z3 + -5.431 * z0 / z4 + -10 / z5 + -5.431 * z0 / z6) / z0
   linear_combination (norm:=skip) v+8*u2
   --> ⊢ … + (((22.7 - 3 * 0.358 - 8 * 1.001) * z0 / 1 + (10 - 10 * z0) / s + (-5 * (0.198 + 2 * 0.214 * s + 6 * 0.694 * s ^ 5) - 25) / z0 + -10 / z1 + -5.431 * z0 / z2 + -10 / z3 + -5.431 * z0 / z4 + -10 / z5 + -5.431 * z0 / z6) / z0 + 8 * uu s) - (22.7 + 8 * uu s + (0 + 8 * -1.001)) ≤ 0
   apply le_of_eq
   simp only [div_eq_mul_inv]
   generalize z1⁻¹=y1,z2⁻¹=y2,z3⁻¹=y3,z4⁻¹=y4,z5⁻¹=y5,z6⁻¹=y6
   --> y1 y2 y3 y4 y5 y6 : ℝ
   --> ⊢ 10 * s⁻¹ - 2 * (5 * z0⁻¹) * s⁻¹ + … * (z0 ^ 2)⁻¹ + (5 * z0⁻¹) ^ 2 + (0.358 + 5.431 * y2 + 2 * (5 * z0⁻¹) * (1 * y1)) + (0.358 + 5.431 * y4 + 2 * (5 * z0⁻¹) * (1 * y3)) + (0.358 + 5.431 * y6 + 2 * (5 * z0⁻¹) * (1 * y5)) + (((22.7 - 3 * 0.358 - 8 * 1.001) * z0 * 1⁻¹ + (10 - 10 * z0) * s⁻¹ + … * z0⁻¹ + -10 * y1 + -5.431 * z0 * y2 + -10 * y3 + -5.431 * z0 * y4 + -10 * y5 + -5.431 * z0 * y6) * z0⁻¹ + 8 * uu s) - … = 0
   field_simp
   ring
lemma qq {e} (h:0<e) (y c:Space) (r:ℝ) (l:r-0.0001≤‖c0-c‖ ∧ ‖c0-c‖≤r+0.0001):2/S e (y-c)-2*q (S e (y-c))/S e (y-c)+dq (S e (y-c))+3*q (S e (y-c))^2+2*p (S e (y-c0))*q (S e (y-c))≤M (S e (y-c0)) r := by
 have a:=Sl h (y-c)
 --> a : ‖y - c‖ ≤ S e (y - c)
 have b:=Sl h (y-c0)
 --> b : ‖y - c0‖ ≤ S e (y - c0)
 have vp:=Sp h (y-c)
 --> vp : 0 < S e (y - c)
 have p0:=(rp.n _ (Sp h (y-c0))).1
 --> p0 : 0 ≤ p (S e (y - c0))
 have t1:=norm_sub_le_norm_sub_add_norm_sub c0 y c
 --> t1 : ‖c0 - c‖ ≤ ‖c0 - y‖ + ‖y - c‖
 rw [norm_sub_rev c0 y] at t1
 --> t1 : ‖c0 - c‖ ≤ ‖y - c0‖ + ‖y - c‖
 have t2:S e (y-c0)≤S e (y-c)+‖c0-c‖ := by
  have t:=pow_le_pow_left₀ (norm_nonneg _) (norm_sub_le_norm_sub_add_norm_sub y c c0) 2
  --> t : ‖y - c0‖ ^ 2 ≤ (‖y - c‖ + ‖c - c0‖) ^ 2
  rw [norm_sub_rev c c0] at t
  --> t : ‖y - c0‖ ^ 2 ≤ (‖y - c‖ + ‖c0 - c‖) ^ 2
  apply le_of_sq_le_sq _ (by positivity)
  --> ⊢ S e (y - c0) ^ 2 ≤ (S e (y - c) + ‖c0 - c‖) ^ 2
  linear_combination t+Sq h (y-c0)-Sq h (y-c)+2*‖c0-c‖*a
 generalize S e (y-c)=v at *
 --> v : ℝ;  a : ‖y - c‖ ≤ v;  vp : 0 < v;  t2 : S e (y - c0) ≤ v + ‖c0 - c‖
 --> ⊢ 2 / v - 2 * q v / v + dq v + 3 * q v ^ 2 + 2 * p (S e (y - c0)) * q v ≤ M (S e (y - c0)) r
 generalize S e (y-c0)=s at *
 --> s : ℝ;  b : ‖y - c0‖ ≤ s;  p0 : 0 ≤ p s;  t2 : s ≤ v + ‖c0 - c‖
 --> ⊢ 2 / v - 2 * q v / v + dq v + 3 * q v ^ 2 + 2 * p s * q v ≤ M s r
 have w:(0.999*(s-r)^2-0.0001)≤v^2 := by
  have:(s-r)^2≤(v+0.0001)^2 := sq_le_sq' (by linarith [l.1]) (by linarith [l.2])
  nlinarith only [this,sq_nonneg (v-0.0999)]
 have m {a b:ℝ} (h:0≤b) (g:b≤a*5000):1+a*(0.999*(s-r)^2-0.0001)+b*(0.999*(s-r)^2-0.0001)^2≤1+a*v^2+b*(v^2)^2 := by
  have:0≤a+b*(v^2+(0.999*(s-r)^2-0.0001)) := by linarith [mul_nonneg h (sq_nonneg v),mul_nonneg h (sq_nonneg (s-r))]
  linear_combination mul_le_mul_of_nonneg_left w this
 have m1:=one_div_le_one_div_of_le (den _ (by norm_num) (by norm_num) (by norm_num)) (@m 3.373 5.972 (by norm_num) (by norm_num))
 --> m1 : 1 / (1 + 3.373 * v ^ 2 + 5.972 * (v ^ 2) ^ 2) ≤ 1 / (1 + 3.373 * (0.999 * (s - r) ^ 2 - 1e-4) + 5.972 * (0.999 * (s - r) ^ 2 - 1e-4) ^ 2)
 have m2:=one_div_le_one_div_of_le (den _ (by norm_num) (by norm_num) (by norm_num)) (@m 1.779 0.001 (by norm_num) (by norm_num))
 --> m2 : 1 / (1 + 1.779 * v ^ 2 + 1e-3 * (v ^ 2) ^ 2) ≤ 1 / (1 + 1.779 * (0.999 * (s - r) ^ 2 - 1e-4) + 1e-3 * (0.999 * (s - r) ^ 2 - 1e-4) ^ 2)
 have z:=pq v vp vp.le
 --> z : 0 ≤ 0.358 / 1 + 5.431 / (1 + 1.779 * v ^ 2 + 1e-3 * (v ^ 2) ^ 2) + -2 / v + 2 / ((1 + 3.373 * v ^ 2 + 5.972 * (v ^ 2) ^ 2) * v) + (-(2 * 3.373 * v + 4 * 5.972 * v ^ 3) - 3) / (1 + 3.373 * v ^ 2 + 5.972 * (v ^ 2) ^ 2) ^ 2
 unfold M q dq
 generalize (1+3.373*(v^2)+5.972*(v^2)^2)=D at *
 --> D : ℝ
 --> m1 : 1 / D ≤ 1 / (1 + 3.373 * (0.999 * (s - r) ^ 2 - 1e-4) + 5.972 * (0.999 * (s - r) ^ 2 - 1e-4) ^ 2)
 --> z : 0 ≤ … + 2 / (D * v) + … / D ^ 2
 --> ⊢ 2 / v - 2 * (1 / D) / v + (2 * 3.373 * v + 4 * 5.972 * v ^ 3) / D ^ 2 + 3 * (1 / D) ^ 2 + 2 * p s * (1 / D) ≤ 0.358 + 5.431 / (1 + 1.779 * (0.999 * (s - r) ^ 2 - 1e-4) + 1e-3 * (0.999 * (s - r) ^ 2 - 1e-4) ^ 2) + 2 * p s * (1 / (1 + 3.373 * (0.999 * (s - r) ^ 2 - 1e-4) + 5.972 * (0.999 * (s - r) ^ 2 - 1e-4) ^ 2))
 linear_combination z+2*p s*m1+5.431*m2
lemma one (h:T F) (i):P fun x=>K F i x+(22.7+8*uu ‖x i-c0‖)*F x^2-2*U (x i)*F x^2 := by
 have c:=h.d.continuous
 --> c : Continuous F
 have w:Continuous fun x:X=>22.7+8*uu ‖x i-c0‖ := by unfold uu;/-> ⊢ Continuous fun x => 22.7 + 8 * max (1.001 - 1.001 ^ 2 * ‖x i - c0‖) (-1.001) -/ fun_prop
 let V (e) (x:X):=2*(5/S e (x i-c0)+1/S e (x i-c1)+1/S e (x i-c2)+1/S e (x i-c3))
 refine fat (f:=fun e x=>V e x*F x^2) ((h.ki i).add (h.i w)) (by unfold U;fun_prop) (fun e he=>?_) (by intros;simp only [V,S];positivity) ?_
 --> e : ℝ;  he : e > 0  ⊢ P fun x => K F i x + (22.7 + 8 * uu ‖x i - c0‖) * F x ^ 2 - V e x * F x ^ 2
 · have f:=(((((rp.f he).sh c0).add ((rq.f he).sh c1)).add ((rq.f he).sh c2)).add ((rq.f he).sh c3))
   --> f : Fld (fun y => p (S e (y - c0)) + q (S e (y - c1)) + q (S e (y - c2)) + q (S e (y - c3))) fun y => 2 * p (S e (y - c0)) / S e (y - c0) - dp (S e (y - c0)) + (2 * q (S e (y - c1)) / S e (y - c1) - dq (S e (y - c1))) + (2 * q (S e (y - c2)) / S e (y - c2) - dq (S e (y - c2))) + (2 * q (S e (y - c3)) / S e (y - c3) - dq (S e (y - c3)))
   have k (a c):=Sc he a (L:=fun x=>x i-c) (by fun_prop)
   --> k : ∀ (a : ℝ) (c : Space), Continuous fun x => a / S e (x i - c)
   have v:Continuous (V e) := continuous_const.mul ((((k 5 c0).add (k 1 c1)).add (k 1 c2)).add (k 1 c3))
   have z:=Fld.p f h i (fun x=>x i) (by fun_prop) (by simp) (W:=fun x=>V e x-(22.7+8*uu ‖x i-c0‖)) (v.sub w) fun x=>by
    --> x : X
    --> ⊢ V e x - (22.7 + 8 * uu ‖x i - c0‖) ≤ 2 * p (S e (x i - c0)) / S e (x i - c0) - dp (S e (x i - c0)) + (2 * q (S e (x i - c1)) / S e (x i - c1) - dq (S e (x i - c1))) + (2 * q (S e (x i - c2)) / S e (x i - c2) - dq (S e (x i - c2))) + (2 * q (S e (x i - c3)) / S e (x i - c3) - dq (S e (x i - c3))) - (p (S e (x i - c0)) + q (S e (x i - c1)) + q (S e (x i - c2)) + q (S e (x i - c3))) ^ 2
    have u:uu (S e (x i-c0))≤uu ‖x i-c0‖ := max_le_max (by linarith [Sl he (x i-c0)]) le_rfl
    have cs (a b c:ℝ):0≤(a-b)^2+(a-c)^2+(b-c)^2 := by positivity
    simp only [V]
    --> ⊢ 2 * (5 / S e (x i - c0) + 1 / S e (x i - c1) + 1 / S e (x i - c2) + 1 / S e (x i - c3)) - (22.7 + 8 * uu ‖x i - c0‖) ≤ …
    linear_combination 8*u+pp _ (Sp he (x i-c0))+cs (q (S e (x i-c1))) (q (S e (x i-c2))) (q (S e (x i-c3)))+qq he (x i) c1 1.8892 (by constructor <;> linarith [d01.1,d01.2])+qq he (x i) c2 2.8765 (by constructor <;> linarith [d02.1,d02.2])+qq he (x i) c3 4.3226 (by constructor <;> linarith [d03.1,d03.2])
   --> z : P fun x => K F i x - (V e x - (22.7 + 8 * uu ‖x i - c0‖)) * F x ^ 2
   convert z using 2;/-> x✝ : X  ⊢ K F i x✝ + (22.7 + 8 * uu ‖x✝ i - c0‖) * F x✝ ^ 2 - V e x✝ * F x✝ ^ 2 = K F i x✝ - (V e x✝ - (22.7 + 8 * uu ‖x✝ i - c0‖)) * F x✝ ^ 2 -/ ring
 --> ⊢ ∀ᵐ (x : X), Tendsto (fun x_1 => V x_1 x * F x ^ 2) (𝓝[>] 0) (𝓝 (2 * U (x i) * F x ^ 2))
 · filter_upwards [ae1 i c0,ae1 i c1,ae1 i c2,ae1 i c3] with x a b c d
   --> x : X;  a : x i - c0 ≠ 0;  b : x i - c1 ≠ 0;  c : x i - c2 ≠ 0;  d : x i - c3 ≠ 0
   exact (((((Si 5 a).add (Si 1 b)).add (Si 1 c)).add (Si 1 d)).const_mul 2).mul_const _
lemma rep (i j:Fin 5) (n:j≠i:=by decide):∀ᵐ x:X,uu ‖x i-c0‖+uu ‖x j-c0‖≤1/‖x i-x j‖ := by
 filter_upwards [ae2 n] with x h
 --> x : X;  h : x i - x j ≠ 0
 have a:=tg 1.001 (norm_pos_iff.2 h) (norm_sub_le_norm_sub_add_norm_sub _ c0 _)
 --> a : 2 * 1.001 - 1.001 ^ 2 * (‖x i - c0‖ + ‖c0 - x j‖) ≤ 1 / ‖x i - x j‖
 rw [norm_sub_rev c0] at a
 --> a : 2 * 1.001 - 1.001 ^ 2 * (‖x i - c0‖ + ‖x j - c0‖) ≤ 1 / ‖x i - x j‖
 have:0≤1/‖x i-x j‖ := by positivity
 simp only [uu,max_def];/-> ⊢ ((if 1.001 - 1.001 ^ 2 * ‖x i - c0‖ ≤ -1.001 then -1.001 else 1.001 - 1.001 ^ 2 * ‖x i - c0‖) + if 1.001 - 1.001 ^ 2 * ‖x j - c0‖ ≤ -1.001 then -1.001 else 1.001 - 1.001 ^ 2 * ‖x j - c0‖) ≤ 1 / ‖x i - x j‖ -/ split_ifs <;> linarith [norm_nonneg (x i-c0),norm_nonneg (x j-c0)]
lemma cex (x:X):coulomb nuclei x=1/‖x 1-x 0‖+1/‖x 2-x 0‖+1/‖x 2-x 1‖+1/‖x 3-x 0‖+1/‖x 3-x 1‖+1/‖x 3-x 2‖+1/‖x 4-x 0‖+1/‖x 4-x 1‖+1/‖x 4-x 2‖+1/‖x 4-x 3‖-∑i,U (x i) := by
 simp only [cou,io,Fin.sum_univ_five];simp;ring
lemma low (s:(molecule 5 3 nuclei).IsState F):-50.0082≤∫x,en F x := by
 have h:T F:=⟨s.1,s.2.1⟩
 have z:P fun x=>en F x-(-50.0082)*F x^2 := by
  refine ((P.sum .univ (one h)).mul (1/2)).le (h.e.sub (h.n.const_mul _)) ?_
  --> ⊢ ∀ᵐ (x : X), 1 / 2 * ∑ i, (K F i x + (22.7 + 8 * uu ‖x i - c0‖) * F x ^ 2 - 2 * U (x i) * F x ^ 2) ≤ en F x - -50.0082 * F x ^ 2
  filter_upwards [rep 1 0,rep 2 0,rep 2 1,rep 3 0,rep 3 1,rep 3 2,rep 4 0,rep 4 1,rep 4 2,rep 4 3] with x a0 a1 a2 a3 a4 a5 a6 a7 a8 a9
  --> x : X;  a0 : uu ‖x 1 - c0‖ + uu ‖x 0 - c0‖ ≤ 1 / ‖x 1 - x 0‖
  --> a1 : uu ‖x 2 - c0‖ + uu ‖x 0 - c0‖ ≤ 1 / ‖x 2 - x 0‖
  --> a2 : uu ‖x 2 - c0‖ + uu ‖x 1 - c0‖ ≤ 1 / ‖x 2 - x 1‖
  --> a3 : uu ‖x 3 - c0‖ + uu ‖x 0 - c0‖ ≤ 1 / ‖x 3 - x 0‖
  --> a4 : uu ‖x 3 - c0‖ + uu ‖x 1 - c0‖ ≤ 1 / ‖x 3 - x 1‖
  --> a5 : uu ‖x 3 - c0‖ + uu ‖x 2 - c0‖ ≤ 1 / ‖x 3 - x 2‖
  --> a6 : uu ‖x 4 - c0‖ + uu ‖x 0 - c0‖ ≤ 1 / ‖x 4 - x 0‖
  --> a7 : uu ‖x 4 - c0‖ + uu ‖x 1 - c0‖ ≤ 1 / ‖x 4 - x 1‖
  --> a8 : uu ‖x 4 - c0‖ + uu ‖x 2 - c0‖ ≤ 1 / ‖x 4 - x 2‖
  --> a9 : uu ‖x 4 - c0‖ + uu ‖x 3 - c0‖ ≤ 1 / ‖x 4 - x 3‖
  simp only [en,cex,Fin.sum_univ_five]
  have n:-50.0082+2.5*22.7≤nuclearRepulsion nuclei := by linarith [nr.1]
  linear_combination F x^2*(n+a0+a1+a2+a3+a4+a5+a6+a7+a8+a9)
 have:=z.2
 --> this : 0 ≤ ∫ (x : X), (fun x => en F x - -50.0082 * F x ^ 2) x
 rw [integral_sub h.e (h.n.const_mul _),integral_const_mul,s.2.2.2] at this;/-> this : 0 ≤ (∫ (a : X), en F a) - -50.0082 * 1 -/ linarith
lemma att (i):∀ᵐ x:X,5/‖x i-c0‖+1.091-0.345*‖x i-c0‖≤U (x i) := by
 filter_upwards [ae1 i c1,ae1 i c2,ae1 i c3] with x a b c
 --> x : X;  a : x i - c1 ≠ 0;  b : x i - c2 ≠ 0;  c : x i - c3 ≠ 0
 have k (t) {c} (h:x i-c≠0):=tg t (norm_pos_iff.2 h) (norm_sub_le_norm_sub_add_norm_sub _ c0 _)
 --> k : ∀ (t : ℝ) {c : Space}, x i - c ≠ 0 → 2 * t - t ^ 2 * (‖x i - c0‖ + ‖c0 - c‖) ≤ 1 / ‖x i - c‖
 unfold U;/-> ⊢ … ≤ 5 / ‖x i - c0‖ + 1 / ‖x i - c1‖ + 1 / ‖x i - c2‖ + 1 / ‖x i - c3‖ -/ linarith [k 0.45 a,k 0.31 b,k 0.215 c,d01.2,d02.2,d03.2,norm_nonneg (x i-c0)]
lemma upp:∃G,(molecule 5 3 nuclei).IsState G ∧ ∫x,en G x≤-15.4571 := by
 obtain ⟨a,oa⟩:∃a,Orb (fun y=>20.0412+0.621*‖y-c0‖+(-9)/‖y-c0‖) a := by
  obtain ⟨f,t,n⟩:=orb 20.0412 0.621 (-9) 4.5 (by norm_num) (by norm_num)
  --> f : Space → ℝ;  t : T f
  --> n : ∫ (y : Space), ∑ k, (fderiv ℝ f y) (ee k) ^ 2 + (fun y => 20.0412 + 0.621 * ‖y‖ + -9 / ‖y‖) y * f y ^ 2 < 0
  refine ⟨fun y=>f (y+ -c0),⟨t.s.comp (by fun_prop),t.c.comp_homeomorph (.addRight (-c0))⟩,?_⟩
  --> ⊢ ∫ (y : Space), ∑ k, (fderiv ℝ (fun y => f (y + -c0)) y) (ee k) ^ 2 + … y * (fun y => f (y + -c0)) y ^ 2 < 0
  rw [←integral_add_right_eq_self _ (-c0)] at n
  --> n : ∫ (x : Space), ∑ k, (fderiv ℝ f (x + -c0)) (ee k) ^ 2 + … (x + -c0) * f (x + -c0) ^ 2 ∂volume < 0
  simpa only [fderiv_comp_add_right,sub_eq_add_neg] using n
 obtain ⟨b,ob,hb⟩:=far (tsupport a) oa.1.c
 --> b : Space → ℝ;  ob : Orb (fun x => -1e-10) b;  hb : ∀ y ∈ tsupport b, y ∉ tsupport a
 obtain ⟨c,oc,hc⟩:=far (tsupport a∪tsupport b) (IsCompact.union oa.1.c ob.1.c)
 --> c : Space → ℝ;  oc : Orb (fun x => -1e-10) c;  hc : ∀ y ∈ tsupport c, y ∉ tsupport a ∪ tsupport b
 let f:=![a,b,c,a,b]
 have o (i):∃W,Orb W (f i) := by fin_cases i;/-> ⊢ ∃ W, Orb W (f ((fun i => i) ⟨0, ⋯⟩)) -/ exacts [⟨_,oa⟩,⟨_,ob⟩,⟨_,oc⟩,⟨_,oa⟩,⟨_,ob⟩]
 have t (i):T (f i):=(o i).choose_spec.1
 have h:=prt t
 --> h : T (Pr f)
 have n:0<∫x,Pr f x^2 := by
  simp only [Pr,←Finset.prod_pow]
  --> ⊢ 0 < ∫ (x : X), ∏ x_1, f x_1 (x x_1) ^ 2
  rw [integral_fintype_prod_volume_eq_prod fun i y=>f i y^2]
  --> ⊢ 0 < ∏ i, ∫ (x : Space), f i x ^ 2
  exact Finset.prod_pos fun i _=>(o i).choose_spec.pos
 obtain ⟨G,s,e⟩:=anti h n fun x hx y hy i j sp e=>by
  --> x : X;  hx : x ∈ tsupport (Pr f);  y : X;  hy : y ∈ tsupport (Pr f);  i j : Fin 5
  --> sp : ↑i < 3 ↔ ↑j < 3;  e : x i = y j  ⊢ i = j
  have u:x i∈tsupport (f i):=prs f hx i trivial
  have v:y j∈tsupport (f j):=prs f hy j trivial
  rw [e] at u
  --> u : y j ∈ tsupport (f i)
  generalize y j=z at u v
  --> z : Space;  u : z ∈ tsupport (f i);  v : z ∈ tsupport (f j)
  have k:=hb z
  --> k : z ∈ tsupport b → z ∉ tsupport a
  have l:=hc z
  --> l : z ∈ tsupport c → z ∉ tsupport a ∪ tsupport b
  clear * - u v k l sp
  fin_cases i <;> fin_cases j <;> simp [f] at sp u v l ⊢ <;> tauto
 --> G : (Fin 5 → Space) → ℝ;  s : (molecule 5 3 nuclei).IsState G
 --> e : ∫ (x : X), en G x = (∫ (x : X), en (Pr f) x) / ∫ (x : X), Pr f x ^ 2
 have z:P fun x=>(-15.4571)*Pr f x^2-en (Pr f) x := by
  have z:=((pair h 0 3 4.5).add (pair h 3 0 4.5)).mul (1/18)
  --> z : P fun x => 1 / 18 * (K (Pr f) 0 x + 4.5 ^ 2 * Pr f x ^ 2 - 2 * 4.5 / ‖x 0 - x 3‖ * Pr f x ^ 2 + (K (Pr f) 3 x + 4.5 ^ 2 * Pr f x ^ 2 - 2 * 4.5 / ‖x 3 - x 0‖ * Pr f x ^ 2))
  replace z:=z.add ((pair h 1 0 1e-5).mul 50000)
  --> z : P fun x => … + 50000 * (K (Pr f) 1 x + 1e-5 ^ 2 * Pr f x ^ 2 - 2 * 1e-5 / ‖x 1 - x 0‖ * Pr f x ^ 2)
  replace z:=z.add ((pair h 2 0 1e-5).mul 50000)
  --> z : P fun x => … + 50000 * (K (Pr f) 2 x + 1e-5 ^ 2 * Pr f x ^ 2 - 2 * 1e-5 / ‖x 2 - x 0‖ * Pr f x ^ 2)
  replace z:=z.add ((pair h 2 1 1e-5).mul 50000)
  --> z : P fun x => … + 50000 * (K (Pr f) 2 x + 1e-5 ^ 2 * Pr f x ^ 2 - 2 * 1e-5 / ‖x 2 - x 1‖ * Pr f x ^ 2)
  replace z:=z.add ((pair h 1 3 1e-5).mul 50000)
  --> z : P fun x => … + 50000 * (K (Pr f) 1 x + 1e-5 ^ 2 * Pr f x ^ 2 - 2 * 1e-5 / ‖x 1 - x 3‖ * Pr f x ^ 2)
  replace z:=z.add ((pair h 2 3 1e-5).mul 50000)
  --> z : P fun x => … + 50000 * (K (Pr f) 2 x + 1e-5 ^ 2 * Pr f x ^ 2 - 2 * 1e-5 / ‖x 2 - x 3‖ * Pr f x ^ 2)
  replace z:=z.add ((pair h 4 0 1e-5).mul 50000)
  --> z : P fun x => … + 50000 * (K (Pr f) 4 x + 1e-5 ^ 2 * Pr f x ^ 2 - 2 * 1e-5 / ‖x 4 - x 0‖ * Pr f x ^ 2)
  replace z:=z.add ((pair h 4 1 1e-5).mul 50000)
  --> z : P fun x => … + 50000 * (K (Pr f) 4 x + 1e-5 ^ 2 * Pr f x ^ 2 - 2 * 1e-5 / ‖x 4 - x 1‖ * Pr f x ^ 2)
  replace z:=z.add ((pair h 4 2 1e-5).mul 50000)
  --> z : P fun x => … + 50000 * (K (Pr f) 4 x + 1e-5 ^ 2 * Pr f x ^ 2 - 2 * 1e-5 / ‖x 4 - x 2‖ * Pr f x ^ 2)
  replace z:=z.add ((pair h 4 3 1e-5).mul 50000)
  --> z : P fun x => … + 50000 * (K (Pr f) 4 x + 1e-5 ^ 2 * Pr f x ^ 2 - 2 * 1e-5 / ‖x 4 - x 3‖ * Pr f x ^ 2)
  replace z:=z.add ((prp t 0 oa).mul (5/9))
  --> z : P fun x => … + 5 / 9 * -(K (Pr f) 0 x + (20.0412 + 0.621 * ‖x 0 - c0‖ + -9 / ‖x 0 - c0‖) * Pr f x ^ 2)
  replace z:=z.add ((prp t 1 ob).mul (200001/2))
  --> z : P fun x => … + 200001 / 2 * -(K (Pr f) 1 x + -1e-10 * Pr f x ^ 2)
  replace z:=z.add ((prp t 2 oc).mul (300001/2))
  --> z : P fun x => … + 300001 / 2 * -(K (Pr f) 2 x + -1e-10 * Pr f x ^ 2)
  replace z:=z.add ((prp t 3 oa).mul (5/9))
  --> z : P fun x => … + 5 / 9 * -(K (Pr f) 3 x + (20.0412 + 0.621 * ‖x 3 - c0‖ + -9 / ‖x 3 - c0‖) * Pr f x ^ 2)
  replace z:=z.add ((prp t 4 ob).mul (400001/2))
  --> z : P fun x => … + 400001 / 2 * -(K (Pr f) 4 x + -1e-10 * Pr f x ^ 2)
  refine z.le ((h.n.const_mul _).sub h.e) ?_
  filter_upwards [att 0,att 3] with x u v
  --> x : X;  u : 5 / ‖x 0 - c0‖ + 1.091 - 0.345 * ‖x 0 - c0‖ ≤ U (x 0)
  --> v : 5 / ‖x 3 - c0‖ + 1.091 - 0.345 * ‖x 3 - c0‖ ≤ U (x 3)  ⊢ (long)
  have k:nuclearRepulsion nuclei≤-15.4571+22.2-9*5e-6-450001.5*1e-10 := by linarith only [nr.2]
  simp only [en,cex,Fin.sum_univ_five,norm_sub_rev (x 3) (x _)]
  have w (y:Space):0≤U y := by unfold U;/-> ⊢ 0 ≤ 5 / ‖y - c0‖ + 1 / ‖y - c1‖ + 1 / ‖y - c2‖ + 1 / ‖y - c3‖ -/ positivity
  linear_combination Pr f x^2*(u+v+k+w (x 1)+w (x 2)+w (x 4))
 have:=z.2
 --> this : 0 ≤ ∫ (x : X), (fun x => -15.4571 * Pr f x ^ 2 - en (Pr f) x) x
 rw [integral_sub (h.n.const_mul _) h.e,integral_const_mul] at this
 --> this : 0 ≤ (-15.4571 * ∫ (a : X), Pr f a ^ 2) - ∫ (a : X), en (Pr f) a
 exact ⟨G,s,by rw [e,div_le_iff₀ n];/-> ⊢ ∫ (x : X), en (Pr f) x ≤ -15.4571 * ∫ (x : X), Pr f x ^ 2 -/ linarith⟩
theorem main : Facts → Claim (-50.0082) ∧ ¬Claim (-15.4570) := by
 intro _
 --> a✝ : Facts
 obtain ⟨G,s,e⟩:=upp
 --> G : (Fin 5 → Space) → ℝ;  s : (molecule 5 3 nuclei).IsState G;  e : ∫ (x : X), en G x ≤ -15.4571
 have l:(-50.0082:ℝ)∈lowerBounds ((molecule 5 3 nuclei).energy '' {F | (molecule 5 3 nuclei).IsState F}) := by
  rintro _ ⟨F,h,rfl⟩;rw [ene];/-> F : (Fin 5 → Space) → ℝ;  h : F ∈ {F | (molecule 5 3 nuclei).IsState F}  ⊢ -50.0082 ≤ ∫ (x : X), en F x -/ exact low h
 have u:quantity≤∫x,en G x:=csInf_le ⟨_,l⟩ ⟨G,s,ene⟩
 exact ⟨le_csInf ⟨_,G,s,rfl⟩ l,by unfold Claim;/-> ⊢ ¬-15.4570 ≤ quantity -/ linarith⟩
```
